# Be₂²⁺: second level: bounds proved in Lean

## Problem

I want rigorous lower and upper bounds on the second lowest energy level, in hartree, of Be₂²⁺ with its nuclei 2.8 bohr apart, among states with the symmetry ¹Σu⁺ (total spin 0, orbital angular momentum 0 about the axis, even under reflection in a plane that contains the axis, odd under inversion). Each multiplet counts as one level. The Hamiltonian is the nonrelativistic Coulomb one, with fixed point nuclei, and the energy includes their repulsion. The Lean file below gives their positions in bohr.

## Result

The exact value is between -41.0845 and -27.67859. The bounds differ by 33% of the size of the lower one.

## The claim in Lean 4

```lean
import Mathlib

open MeasureTheory

abbrev Space := EuclideanSpace ℝ (Fin 3)

/-- `N` quantum particles: their masses, their potential energy, and a condition on their wave function. -/
structure Particles (N : ℕ) where
  mass : Fin N → ℝ
  potential : (Fin N → Space) → ℝ
  Allowed : ((Fin N → Space) → ℝ) → Prop

def Particles.IsState {N : ℕ} (S : Particles N) (ψ : (Fin N → Space) → ℝ) : Prop :=
  ContDiff ℝ (⊤ : ℕ∞) ψ ∧ HasCompactSupport ψ ∧ S.Allowed ψ ∧ ∫ x, ψ x ^ 2 = 1

noncomputable def kinetic {N : ℕ} (mass : Fin N → ℝ) (ψ : (Fin N → Space) → ℝ)
    (x : Fin N → Space) : ℝ :=
  ∑ i, ∑ k, fderiv ℝ ψ x (Pi.single i (EuclideanSpace.single k 1)) ^ 2 / (2 * mass i)

noncomputable def Particles.energy {N : ℕ} (S : Particles N) (ψ : (Fin N → Space) → ℝ) : ℝ :=
  ∫ x, (kinetic S.mass ψ x + S.potential x * ψ x ^ 2)

noncomputable def Particles.groundEnergy {N : ℕ} (S : Particles N) : ℝ :=
  sInf (S.energy '' {ψ | S.IsState ψ})

/-- The Pauli principle for electrons, of which the first `up` have spin up and the rest spin down. -/
def Pauli {N : ℕ} (up : ℕ) (ψ : (Fin N → Space) → ℝ) : Prop :=
  ∀ i j : Fin N, i ≠ j → (i.val < up ↔ j.val < up) → ∀ x, ψ (x ∘ Equiv.swap i j) = -ψ x

/-- The Coulomb energy of electrons at `x`, among nuclei given as (charge, position). -/
noncomputable def coulomb {N : ℕ} (nuclei : List (ℝ × Space)) (x : Fin N → Space) : ℝ :=
  ∑ i, ((∑ j ∈ Finset.Iio i, 1 / ‖x i - x j‖) - (nuclei.map fun n => n.1 / ‖x i - n.2‖).sum)

/-- The Coulomb repulsion of the nuclei, with each pair counted once. -/
noncomputable def nuclearRepulsion : List (ℝ × Space) → ℝ
  | [] => 0
  | n :: rest => (rest.map fun m => n.1 * m.1 / ‖n.2 - m.2‖).sum + nuclearRepulsion rest

/-- `N` electrons, `up` of them with spin up, among fixed nuclei. -/
noncomputable def molecule (N up : ℕ) (nuclei : List (ℝ × Space)) : Particles N where
  mass _ := 1
  potential x := coulomb nuclei x + nuclearRepulsion nuclei
  Allowed := Pauli up

/-- The same particles, with a further condition on their wave function. -/
def Particles.restrict {N : ℕ} (S : Particles N) (P : ((Fin N → Space) → ℝ) → Prop) : Particles N :=
  { S with Allowed := fun ψ => S.Allowed ψ ∧ P ψ }

/-- The same particles, with `V` added to their potential energy. -/
def Particles.perturb {N : ℕ} (S : Particles N) (V : (Fin N → Space) → ℝ) : Particles N :=
  { S with potential := fun x => S.potential x + V x }

/-- The energy levels, by the min-max principle. They are counted from 0, with multiplicity. -/
noncomputable def Particles.level {N : ℕ} (S : Particles N) (k : ℕ) : ℝ :=
  sInf {E | ∃ ψ : Fin (k + 1) → (Fin N → Space) → ℝ, ∀ c : Fin (k + 1) → ℝ, ∑ a, c a ^ 2 = 1 →
    S.IsState (∑ a, c a • ψ a) ∧ S.energy (∑ a, c a • ψ a) ≤ E}

noncomputable def mean {N : ℕ} (f ψ : (Fin N → Space) → ℝ) : ℝ :=
  ∫ x, f x * ψ x ^ 2

/-- The value of `A` in the ground state, or its least value if there are several: the lower limit of
`A ψ` as the energy of `ψ` tends to the lowest. -/
noncomputable def Particles.groundValue {N : ℕ} (S : Particles N) (A : ((Fin N → Space) → ℝ) → ℝ) : ℝ :=
  sSup {a | ∃ ε > 0, ∀ ψ, S.IsState ψ → S.energy ψ ≤ S.groundEnergy + ε → a ≤ A ψ}

/-- Fock's condition that the spin can't be raised. With `Pauli up`, it makes the total spin exactly `up - N / 2`. -/
def PureSpin {N : ℕ} (up : ℕ) (ψ : (Fin N → Space) → ℝ) : Prop :=
  ∀ j : Fin N, up ≤ j.val → ∀ x, ψ x = ∑ i : Fin N with i.val < up, ψ (x ∘ Equiv.swap i j)

/-- Applying `g` to all the positions at once multiplies `ψ` by `s`. -/
def HasSign {N : ℕ} (g : Space → Space) (s : ℝ) (ψ : (Fin N → Space) → ℝ) : Prop :=
  ∀ x, ψ (g ∘ x) = s * ψ x

noncomputable def rotateAboutZ (θ : ℝ) (r : Space) : Space :=
  !₂[Real.cos θ * r 0 - Real.sin θ * r 1, Real.sin θ * r 0 + Real.cos θ * r 1, r 2]

/-- `ψ` combines only the total orbital angular momenta `m` and `-m` about the z axis. -/
def HasAxialMomentum {N : ℕ} (m : ℕ) (ψ : (Fin N → Space) → ℝ) : Prop :=
  ∀ θ x, ψ (rotateAboutZ θ ∘ x) + ψ (rotateAboutZ (-θ) ∘ x) = 2 * Real.cos (m * θ) * ψ x

noncomputable def nuclei : List (ℝ × Space) :=
  [(4, !₂[0, 0, -1.4]), (4, !₂[0, 0, 1.4])]

noncomputable def states : Particles 6 :=
  (molecule 6 3 nuclei).restrict fun ψ =>
    PureSpin 3 ψ ∧
    HasAxialMomentum 0 ψ ∧
    HasSign (fun r => !₂[r 0, -r 1, r 2]) 1 ψ ∧
    HasSign (fun r => -r) (-1) ψ

noncomputable def quantity : ℝ :=
  states.level 1

def Claim (bound : ℝ) : Prop :=
  bound ≤ quantity
```

## Numerical facts

These assertions were checked in ball arithmetic. The proof assumes them, as the proposition `Facts` about exact real numbers, with their definitions in the namespace `Numerics`. A body of `...` stands for an array in the certificate.

```python
def al(p:Nat)->Real: ...
def ze(p:Nat)->Real: ...
def co(o:Nat,p:Nat)->Real: ...
def kw(p:Nat)->Real: ...
def ka(p:Nat)->Real: ...
def kb(p:Nat)->Real: ...
def km(p:Nat)->Real: ...
def pc(p:Nat)->Real: ...
def vol(a:Real)->Real:
    return sqrt(pi/a)**3
def ov(a:Real,b:Real,s:Real)->Real:
    return exp(-(a*b/(a+b))*s)*vol(a+b)
def cb(q:Real,s:Real)->Real:
    return 2/sqrt(pi)*sqrt(q)*boys(0,q*s)
def mid(p:Nat,q:Nat)->Real:
    return (al(p)*ze(p)+al(q)*ze(q))/(al(p)+al(q))
@table(28,28)
def sp(p:Nat,q:Nat)->Real:
    return ov(al(p),al(q),(ze(p)-ze(q))**2)
@table(6,6)
def so(a:Nat,b:Nat)->Real:
    return sum(co(a,p)*co(b,q)*sp(p,q) for p in range(28) for q in range(28))
@table(6,6)
def ko(a:Nat,b:Nat)->Real:
    return sum(co(a,p)*co(b,q)*(4*al(p)*al(q))*(sp(p,q)*(3/(2*(al(p)+al(q)))+(mid(p,q)-ze(p))*(mid(p,q)-ze(q)))) for p in range(28) for q in range(28))
def nu(a:Nat,b:Nat,z:Real)->Real:
    return sum(co(a,p)*co(b,q)*(sp(p,q)*cb(al(p)+al(q),(mid(p,q)-z)**2)) for p in range(28) for q in range(28))
@table(6,6)
def vo(a:Nat,b:Nat)->Real:
    return 4*nu(a,b,-1.4)+4*nu(a,b,1.4)
@table(28,28,28,28)
def ep(p:Nat,q:Nat,r:Nat,s:Nat)->Real:
    return sp(p,q)*sp(r,s)*cb((al(p)+al(q))*(al(r)+al(s))/((al(p)+al(q))+(al(r)+al(s))),(mid(p,q)-mid(r,s))**2)
@table(28,28,6,6)
def eh(p:Nat,q:Nat,c:Nat,d:Nat)->Real:
    return sum(co(c,r)*co(d,s)*ep(p,q,r,s) for r in range(28) for s in range(28))
@table(6,6,6,6)
def eo(a:Nat,b:Nat,c:Nat,d:Nat)->Real:
    return sum(co(a,p)*co(b,q)*eh(p,q,c,d) for p in range(28) for q in range(28))
def pick(t:Nat,i:Nat,v:Nat)->Nat:
    return v if (t+(1+t//3)*i)%3==2 else (t+(1+t//3)*i)%3
def orb(s:Nat,t:Nat,i:Nat)->Nat:
    return pick(t%6,i,2+2*s+t//36) if i<3 else pick(t//6%6,i-3,3+2*s-t//36)
def sg(t:Nat)->Real:
    return (-1)**(t%6//3+t//6%6//3)
def SS(a:Nat,b:Nat)->Real:
    return sum(sg(t)*sg(u)*prod(so(orb(a,t,l),orb(b,u,l)) for l in range(6)) for t in range(72) for u in range(72))
def KK(a:Nat,b:Nat,i:Nat)->Real:
    return sum(sg(t)*sg(u)*(ko(orb(a,t,i),orb(b,u,i))*prod(1 if l==i else so(orb(a,t,l),orb(b,u,l)) for l in range(6))) for t in range(72) for u in range(72))
def VV(a:Nat,b:Nat,i:Nat)->Real:
    return sum(sg(t)*sg(u)*(vo(orb(a,t,i),orb(b,u,i))*prod(1 if l==i else so(orb(a,t,l),orb(b,u,l)) for l in range(6))) for t in range(72) for u in range(72))
def EE(a:Nat,b:Nat,i:Nat,j:Nat)->Real:
    return sum(sg(t)*sg(u)*(eo(orb(a,t,i),orb(b,u,i),orb(a,t,j),orb(b,u,j))*prod(1 if l==i or l==j else so(orb(a,t,l),orb(b,u,l)) for l in range(6))) for t in range(72) for u in range(72))
def HH(a:Nat,b:Nat)->Real:
    return 1/2*sum(KK(a,b,i) for i in range(6))+(sum(sum(EE(a,b,i,j) if j<i else 0 for j in range(6))-VV(a,b,i) for i in range(6))+40/7*SS(a,b))
ub=-27.6786
def MM(a:Nat,b:Nat)->Real:
    return ub*SS(a,b)-HH(a,b)
def Q0(r:Real)->Real:
    return sum(pc(k)*r**k for k in range(12))
def Q1(r:Real)->Real:
    return sum(pc(k)*((real(k)+1)*r**k) for k in range(12))
def pp(r:Real)->Real:
    return 4/(1+r*Q0(r))
def UU(r:Real)->Real:
    return sum(kw(k)*km(k)*ov(ka(k),kb(k),r**2) for k in range(6))
def WW(r:Real)->Real:
    return sum(kw(k)*ov(ka(k),ka(k),r**2) for k in range(6))
def gr(i:Nat)->Real:
    return (real(i)/12000)**2
@table(48001)
def pt(i:Nat)->Real:
    return pp(gr(i))
@table(48001)
def et(i:Nat)->Real:
    return UU(gr(i+1))-Q0(gr(i+1))*pt(i)-Q1(gr(i+1))*pt(i)**2/8 if i<48000 else -(4+6*pt(i))/gr(i)
mu=-3.832535
CC=sum(kw(k)*km(k)**2*(ov(kb(k),kb(k),0)+ov(kb(k),kb(k),2.8**2)) for k in range(6))
lb=-41.0845
assert all(0<al(p) and al(27-p)==al(p) and ze(27-p)==-ze(p) for p in range(28))
assert all(co(o,27-p)==(-1)**o*co(o,p) for o in range(6) for p in range(28))
assert 0<SS(0,0) and 0<SS(0,0)*SS(1,1)-SS(0,1)**2 and 0<MM(0,0) and 0<MM(0,0)*MM(1,1)-MM(0,1)**2
assert all(0<=pc(k) for k in range(12))
assert all(0<kw(k) and 0<ka(k) and 0<kb(k) and 0<km(k) for k in range(6))
assert all(gr(i+1)*WW(gr(i))<=1 for i in range(1200000))
assert sum(kw(k)*vol(ka(k)+ka(k))/(ka(k)*ka(k)/(ka(k)+ka(k))) for k in range(6))<=gr(1200000)
assert all((i<48000 and j<48000 and (i+1)**2+(j+1)**2<403200000) or mu<=et(i)+et(j)-(pt(i)+pt(j))**2/2 for i in range(48001) for j in range(48001))
assert lb<=6*mu-3*WW(0)-CC+40/7
```

The certificate's arrays, by value or by size: al: 28; ze: 28; co: 6 × 28; kw: 6; ka: 6; kb: 6; km = [3.021754673954813, 3.135334324359512, 1.6304791675941575, 1.630563945133837, 2.458733907757115, 1.6275612661592733]; pc: 12.

## Proof

Comments that start with `-->` or `/->` are Lean's own output: what is new in the first goal and its hypotheses before the next tactic, apart from very long entries. In them, … is a subterm that hasn't changed since that goal or hypothesis was last shown.

```lean
open Numerics Real Finset Filter Topology
noncomputable section
set_option maxHeartbeats 1000000
section
variable {X Y:Type} [MeasureSpace X] [MeasureSpace Y] {f g:X→ℝ} {a b:ℝ}
def HI (f:X→ℝ) (a:ℝ) := Integrable f ∧ ∫ x,f x=a
lemma HI.c (h:HI f a) (e:∀x,g x=f x) (k:b=a):HI g b := by rwa [funext e,k]
lemma HI.add (h:HI f a) (k:HI g b):HI (fun x=>f x+g x) (a+b) := ⟨h.1.add k.1,by rw [integral_add h.1 k.1,h.2,k.2]⟩
lemma HI.sub (h:HI f a) (k:HI g b):HI (fun x=>f x-g x) (a-b) := ⟨h.1.sub k.1,by rw [integral_sub h.1 k.1,h.2,k.2]⟩
lemma HI.m (h:HI f a) (c:ℝ):HI (fun x=>c*f x) (c*a) := ⟨h.1.const_mul c,by rw [integral_const_mul,h.2]⟩
lemma HI.sum {I:Type} {s:Finset I} {f:I→X→ℝ} {a:I→ℝ} (h:∀i∈s,HI (f i) (a i)):HI (fun x=>∑i∈s,f i x) (∑i∈s,a i) := …  -- left out, as it's much like another proof
lemma HI.of (h:∫x,f x=a) (k:0<a):HI f a := ⟨.of_integral_ne_zero (h ▸ k.ne'),h⟩
lemma HI.p [SigmaFinite (volume:Measure X)] [SigmaFinite (volume:Measure Y)] {g:Y→ℝ} (h:HI f a) (k:HI g b):HI (fun x:X×Y=>f x.1*g x.2) (a*b) :=
 ⟨h.1.mul_prod k.1,by rw [←h.2,←k.2];exact integral_prod_mul f g⟩
lemma HI.e (h:HI f a) {e:Y≃ᵐX} (k:MeasurePreserving e):HI (fun y=>f (e y)) a :=
 ⟨k.integrable_comp_of_integrable h.1,(k.integral_comp' f).trans h.2⟩
lemma HI.bi {n:ℕ} {f g:ℕ→X→ℝ} {w:X→ℝ} {v:ℕ→ℕ→ℝ} (c d:ℕ→ℝ) (h:∀p<n,∀q<n,HI (fun x=>f p x*g q x*w x) (v p q)):
 HI (fun x=>(∑p∈range n,c p*f p x)*(∑p∈range n,d p*g p x)*w x) (∑p∈range n,∑q∈range n,c p*d q*v p q) := by
 refine (HI.sum fun p hp=>HI.sum fun q hq=>(h p (mem_range.1 hp) q (mem_range.1 hq)).m (c p*d q)).c (fun x=>?_) rfl
 --> x : X  ⊢ … = ∑ i ∈ range n, ∑ i_1 ∈ range n, c i * d i_1 * (f i x * g i_1 x * w x)
 rw [sum_mul_sum];simp only [sum_mul];congr! 2;/-> a✝¹ : x✝¹ ∈ range n;  a✝ : x✝ ∈ range n  ⊢ c x✝¹ * f x✝¹ x * (d x✝ * g x✝ x) * w x = c x✝¹ * d x✝ * (f x✝¹ x * g x✝ x * w x) -/ ring
lemma fub [SigmaFinite (volume:Measure X)] [SigmaFinite (volume:Measure Y)] {F:X×Y→ℝ} (m:Measurable F) (p:∀x,0≤F x) (h:∀x,HI (fun y=>F (x,y)) (f x)) (k:HI f a):HI F a := …  -- left out, as it's much like another proof
def ke (q s t:ℝ) := √(q/(q+t^2))^3*exp (-(q*t^2/(q+t^2))*s)
lemma kei {q:ℝ} (h:0<q) (s:ℝ):HI (ke q s) (2*√q*boys 0 (q*s)) := by
 let u:=fun t:ℝ=>t/√(q+t^2)
 have P (t:ℝ):0<q+t^2 := by positivity
 have D (t:ℝ):HasDerivAt u (q/√(q+t^2)^3) t := by
  refine ((hasDerivAt_id' t).div (((hasDerivAt_pow 2 t).const_add q).sqrt (P t).ne') (by positivity)).congr_deriv ?_
  --> ⊢ (1 * √(q + t ^ 2) - t * (↑2 * t ^ (2 - 1) / (2 * √(q + t ^ 2)))) / √(q + t ^ 2) ^ 2 = q / √(q + t ^ 2) ^ 3
  have:=sq_sqrt (P t).le
  --> this : √(q + t ^ 2) ^ 2 = q + t ^ 2
  norm_num;field_simp;/-> ⊢ √(q + t ^ 2) ^ 2 - t ^ 2 = q -/ linarith
 have R:u '' Set.univ=Set.Ioo (-1) 1 := by
  ext y;constructor
  --> y : ℝ  ⊢ y ∈ u '' Set.univ → y ∈ Set.Ioo (-1) 1
  · rintro ⟨t,-,rfl⟩
    --> t : ℝ  ⊢ u t ∈ Set.Ioo (-1) 1
    apply abs_lt.1;rw [←sq_lt_one_iff_abs_lt_one];simp only [u];rw [div_pow,sq_sqrt (P t).le,div_lt_one (P t)];/-> ⊢ t ^ 2 < q + t ^ 2 -/ linarith
  --> y : ℝ  ⊢ y ∈ Set.Ioo (-1) 1 → y ∈ u '' Set.univ
  · rintro ⟨a,b⟩
    --> a : -1 < y;  b : y < 1
    have k:0<1-y^2 := by nlinarith
    refine ⟨y*√(q/(1-y^2)),trivial,?_⟩
    --> ⊢ u (y * √(q / (1 - y ^ 2))) = y
    have:q+(y*√(q/(1-y^2)))^2=q/(1-y^2) := by rw [mul_pow,sq_sqrt (by positivity)];field_simp;/-> ⊢ 1 - y ^ 2 + y ^ 2 = 1 -/ ring
    simp only [u,this];/-> ⊢ y * √(q / (1 - y ^ 2)) / √(q / (1 - y ^ 2)) = y -/ field_simp
 have J:Set.InjOn u Set.univ:=(strictMono_of_hasDerivAt_pos D fun t=>by positivity).injective.injOn
 let g:=fun t:ℝ=>exp (-(q*s)*t^2)
 have C:Continuous g := by fun_prop
 have A:=integral_image_eq_integral_abs_deriv_smul .univ (fun t _=>(D t).hasDerivWithinAt) J g
 --> A : ∫ (x : ℝ) in u '' Set.univ, g x = ∫ (x : ℝ) in Set.univ, |q / √(q + x ^ 2) ^ 3| • g (u x)
 have B:=integrableOn_image_iff_integrableOn_abs_deriv_smul .univ (fun t _=>(D t).hasDerivWithinAt) J g
 --> B : IntegrableOn g (u '' Set.univ) volume ↔ IntegrableOn (fun x => |q / √(q + x ^ 2) ^ 3| • g (u x)) Set.univ volume
 rw [R] at A B
 --> A : ∫ (x : ℝ) in Set.Ioo (-1) 1, g x = ∫ (x : ℝ) in Set.univ, |q / √(q + x ^ 2) ^ 3| • g (u x)
 --> B : IntegrableOn g (Set.Ioo (-1) 1) volume ↔ …
 rw [Measure.restrict_univ,←integral_Ioc_eq_integral_Ioo,←intervalIntegral.integral_of_le (by norm_num)] at A
 --> A : ∫ (x : ℝ) in -1..1, g x = ∫ (x : ℝ), |q / √(q + x ^ 2) ^ 3| • g (u x)
 refine (HI.m ⟨integrableOn_univ.1 (B.1 (C.integrableOn_Icc.mono_set Set.Ioo_subset_Icc_self)),A.symm⟩ √q).c (fun t=>?_) ?_
 --> t : ℝ  ⊢ ke q s t = √q * |q / √(q + t ^ 2) ^ 3| • g (u t)
 · simp only [ke,g,u,smul_eq_mul];rw [abs_of_pos (by positivity),sqrt_div h.le,div_pow,div_pow,sq_sqrt (P t).le,pow_succ √q 2,sq_sqrt h.le];/-> ⊢ q * √q / √(q + t ^ 2) ^ 3 * rexp (-(q * t ^ 2 / (q + t ^ 2)) * s) = √q * (q / √(q + t ^ 2) ^ 3 * rexp (-(q * s) * (t ^ 2 / (q + t ^ 2)))) -/ ring_nf
 --> ⊢ 2 * √q * boys 0 (q * s) = √q * ∫ (x : ℝ) in -1..1, g x
 · have:=intervalIntegral.integral_comp_neg (a:=0) (b:=1) g
   --> this : ∫ (x : ℝ) in 0..1, g (-x) = ∫ (x : ℝ) in -1..-0, g x
   rw [neg_zero] at this
   --> this : ∫ (x : ℝ) in 0..1, g (-x) = ∫ (x : ℝ) in -1..0, g x
   rw [←intervalIntegral.integral_add_adjacent_intervals (b:=0) (C.intervalIntegrable _ _) (C.intervalIntegrable _ _),←this]
   --> ⊢ 2 * √q * boys 0 (q * s) = √q * ((∫ (x : ℝ) in 0..1, g (-x)) + ∫ (x : ℝ) in 0..1, g x)
   simp [g,boys];/-> ⊢ 2 * √q * ∫ (t : ℝ) in 0..1, rexp (-(q * s * t ^ 2)) = √q * ((∫ (t : ℝ) in 0..1, rexp (-(q * s * t ^ 2))) + ∫ (t : ℝ) in 0..1, rexp (-(q * s * t ^ 2))) -/ ring
lemma coul [SigmaFinite (volume:Measure X)] {d:X→ℝ} {q s:ℝ} (hq:0<q) (m:Measurable f) (n:Measurable d) (p:∀x,0≤f x) (r:∀x,0≤d x)
 (h:∀t:ℝ,HI (fun x=>f x*exp (-t^2*d x^2)) (a*ke q s t)):HI (fun x=>f x*(1/d x)) (a*cb q s) := by
 have k:=fub (F:=fun z:ℝ×X=>f z.2*exp (-z.1^2*d z.2^2)) (by fun_prop) (fun x=>mul_nonneg (p _) (exp_pos _).le) h ((kei hq s).m a)
 --> k : HI (fun z => f z.2 * rexp (-z.1 ^ 2 * d z.2 ^ 2)) (a * (2 * √q * boys 0 (q * s)))
 refine (HI.m ⟨k.1.integral_prod_right,(integral_prod_symm _ k.1).symm.trans k.2⟩ (1/√π)).c (fun x=>?_) (by unfold cb;/-> ⊢ a * (2 / √π * √q * boys 0 (q * s)) = 1 / √π * (a * (2 * √q * boys 0 (q * s))) -/ ring)
 --> x : X
 --> ⊢ f x * (1 / d x) = 1 / √π * ∫ (x_1 : ℝ), f (x_1, x).2 * rexp (-(x_1, x).1 ^ 2 * d (x_1, x).2 ^ 2)
 simp only [show ∀t:ℝ,-t^2*d x^2= -(d x^2)*t^2 from fun t=>by ring]
 --> ⊢ f x * (1 / d x) = 1 / √π * ∫ (x_1 : ℝ), f x * rexp (-d x ^ 2 * x_1 ^ 2)
 rw [integral_const_mul,integral_gaussian,sqrt_div pi_pos.le,sqrt_sq (r x)];/-> ⊢ f x * (1 / d x) = 1 / √π * (f x * (√π / d x)) -/ field_simp
end
def ga (a:ℝ) (A x:Space) := exp (-a*‖x-A‖^2)
def Z (z:ℝ):Space := !₂[0,0,z]
lemma ns (x:Space):‖x‖^2=x 0^2+x 1^2+x 2^2 := by simp [EuclideanSpace.norm_sq_eq,Fin.sum_univ_three]
lemma zz (a b):‖Z a-Z b‖^2=(a-b)^2 := by simp [ns,Z]
lemma HI.t {f:Space→ℝ} {a} (h:HI f a) (A):HI (fun x=>f (x-A)) a := ⟨h.1.comp_sub_right A,(integral_sub_right_eq_self f A).trans h.2⟩
lemma g1 {a:ℝ} (h:0<a):HI (fun x:ℝ=>exp (-a*x^2)) √(π/a) := ⟨integrable_exp_neg_mul_sq h,integral_gaussian a⟩
lemma HI.pi {X:Type} [MeasureSpace X] [SigmaFinite (volume:Measure X)] {n} {f:Fin n→X→ℝ} {a:Fin n→ℝ} (h:∀i,HI (f i) (a i)):HI (fun x:Fin n→X=>∏i,f i (x i)) (∏i,a i) := …  -- left out, as it's much like another proof
lemma tri {f g h:ℝ→ℝ} {a b c} (F:HI f a) (G:HI g b) (H:HI h c):HI (fun x:Space=>f (x 0)*g (x 1)*h (x 2)) (a*b*c) := by
 have:=HI.pi (f:=![f,g,h]) (a:=![a,b,c]) (by intro i;fin_cases i <;> assumption)
 exact (this.e (EuclideanSpace.volume_preserving_symm_measurableEquiv_toLp _)).c (by simp [Fin.prod_univ_three]) (by simp [Fin.prod_univ_three])
lemma gi {a:ℝ} (h:0<a) (A):HI (ga a A) (vol a) :=
 ((tri (g1 h) (g1 h) (g1 h)).t A).c (fun x=>by simp only [ga,ns,mul_add,exp_add]) (by unfold vol;ring)
lemma g2 {a:ℝ} (h:0<a) (u v:ℝ):HI (fun x:ℝ=>(x+u)*(x+v)*exp (-a*x^2)) ((1/(2*a)+u*v)*√(π/a)) := …  -- left out, as it's proved elsewhere
lemma gp {a b:ℝ} (h:0<a+b) (A B x):ga a A x*ga b B x=exp (-(a*b/(a+b))*‖A-B‖^2)*ga (a+b) ((a+b)⁻¹•(a•A+b•B)) x := by
 simp only [ga,←exp_add,ns];congr 1;simp;field_simp;ring
lemma go {a b:ℝ} (h:0<a+b) (A B):HI (fun x=>ga a A x*ga b B x) (ov a b (‖A-B‖^2)) := ((gi h _).m _).c (gp h A B) rfl
lemma ok {a:ℝ} (h:0<a) (s t):ov a (t^2) s=vol a*ke a s t := by
 unfold ov vol ke
 --> ⊢ rexp (-(a * t ^ 2 / (a + t ^ 2)) * s) * √(π / (a + t ^ 2)) ^ 3 = √(π / a) ^ 3 * (√(a / (a + t ^ 2)) ^ 3 * rexp (-(a * t ^ 2 / (a + t ^ 2)) * s))
 rw [←mul_assoc,←mul_pow,←sqrt_mul (by positivity),show π/a*(a/(a+t^2))=π/(a+t^2) by field_simp];/-> ⊢ … = √(π / (a + t ^ 2)) ^ 3 * … -/ ring
lemma gn {a:ℝ} (h:0<a) (A B):HI (fun x=>ga a A x*(1/‖x-B‖)) (vol a*cb a (‖A-B‖^2)) :=
 coul h (by unfold ga;fun_prop) (by fun_prop) (fun _=>(exp_pos _).le) (fun _=>norm_nonneg _) fun t=>(go (a:=a) (b:=t^2) (by positivity) A B).c (fun _=>rfl) (ok h _ _).symm
lemma gee {a b:ℝ} (h:0<a) (k:0<b) (A B):HI (fun x:Space×Space=>ga a A x.1*ga b B x.2*(1/‖x.2-x.1‖)) (vol a*vol b*cb (a*b/(a+b)) (‖A-B‖^2)) := by
 refine coul (by positivity) (by unfold ga;fun_prop) (by fun_prop) (fun _=>by unfold ga;positivity) (fun _=>norm_nonneg _) fun t=>?_
 --> t : ℝ
 --> ⊢ HI (fun x => ga a A x.1 * ga b B x.2 * rexp (-t ^ 2 * ‖x.2 - x.1‖ ^ 2)) (vol a * vol b * ke (a * b / (a + b)) (‖A - B‖ ^ 2) t)
 refine fub (f:=fun x=>ga a A x*ov b (t^2) (‖B-x‖^2)) (by unfold ga;fun_prop) (fun _=>by unfold ga;positivity) (fun x=>((go (a:=b) (b:=t^2) (by positivity) B x).m (ga a A x)).c (fun y=>mul_assoc _ _ _) rfl) ?_
 --> ⊢ HI (fun x => ga a A x * ov b (t ^ 2) (‖B - x‖ ^ 2)) (vol a * vol b * ke (a * b / (a + b)) (‖A - B‖ ^ 2) t)
 refine ((go (a:=a) (b:=b*t^2/(b+t^2)) (by positivity) A B).m (vol (b+t^2))).c (fun x=>by simp only [ov,ga,norm_sub_rev B x];ring) ?_
 --> ⊢ vol a * vol b * … = vol (b + t ^ 2) * ov a (b * t ^ 2 / (b + t ^ 2)) (‖A - B‖ ^ 2)
 unfold ov ke vol
 --> ⊢ √(π / a) ^ 3 * √(π / b) ^ 3 * (√(a * b / (a + b) / (a * b / (a + b) + t ^ 2)) ^ 3 * rexp (-(a * b / (a + b) * t ^ 2 / (a * b / (a + b) + t ^ 2)) * ‖A - B‖ ^ 2)) = √(π / (b + t ^ 2)) ^ 3 * (rexp (-(a * (b * t ^ 2 / (b + t ^ 2)) / (a + b * t ^ 2 / (b + t ^ 2))) * ‖A - B‖ ^ 2) * √(π / (a + b * t ^ 2 / (b + t ^ 2))) ^ 3)
 rw [mul_comm (exp _)];simp only [←mul_assoc,←mul_pow];congr 2
 --> ⊢ √(π / a) * √(π / b) * … = √(π / (b + t ^ 2)) * …
 · rw [←sqrt_mul (by positivity),←sqrt_mul (by positivity),←sqrt_mul (by positivity)];congr 1;field_simp;/-> ⊢ a * (b + t ^ 2) + b * t ^ 2 = a * b + (a + b) * t ^ 2 -/ ring
 --> ⊢ … * ‖A - B‖ ^ 2 = … * ‖A - B‖ ^ 2
 · congr 2;field_simp;/-> ⊢ t ^ 2 * (a * (b + t ^ 2) + b * t ^ 2) = t ^ 2 * (a * b + (a + b) * t ^ 2) -/ ring
abbrev Cf := Fin 6→Space
lemma spl {n} (i:Fin (n+1)) {f:Space→ℝ} {g:(Fin n→Space)→ℝ} {a b} (h:HI f a) (k:HI g b):HI (fun x:Fin (n+1)→Space=>f (x i)*g fun l=>x (i.succAbove l)) (a*b) :=
 (h.p k).e (volume_preserving_piFinSuccAbove (fun _=>Space) i)
lemma one {f:Fin 6→Space→ℝ} {a:Fin 6→ℝ} (h:∀l,HI (f l) (a l)) (i:Fin 6) {g:Space→ℝ} {b} (k:HI g b):HI (fun x:Cf=>g (x i)*∏l,f (i.succAbove l) (x (i.succAbove l))) (b*∏l,if l=i then 1 else a l) :=
 (spl i k (HI.pi fun l=>h (i.succAbove l))).c (fun _=>rfl) (by rw [Fin.prod_univ_succAbove _ i];/-> ⊢ b * ((if i = i then 1 else a i) * ∏ i_1, if i.succAbove i_1 = i then 1 else a (i.succAbove i_1)) = b * ∏ i_1, a (i.succAbove i_1) -/ simp)
lemma two {f:Fin 6→Space→ℝ} {a:Fin 6→ℝ} (h:∀l,HI (f l) (a l)) (i j:Fin 6) (n:j≠i) {b} (k:HI (fun x:Space×Space=>f i x.1*(f j x.2*(1/‖x.1-x.2‖))) b):HI (fun x:Cf=>(∏l,f l (x l))*(1/‖x i-x j‖)) (b*∏l,if l=i∨l=j then 1 else a l) := by
 obtain ⟨j,rfl⟩:=Fin.exists_succAbove_eq n
 --> j : Fin 5;  n : i.succAbove j ≠ i
 --> k : HI (fun x => f i x.1 * (f (i.succAbove j) x.2 * (1 / ‖x.1 - x.2‖))) b
 --> ⊢ HI (fun x => (∏ l, f l (x l)) * (1 / ‖x i - x (i.succAbove j)‖)) (b * ∏ l, if l = i ∨ l = i.succAbove j then 1 else a l)
 have A:=(k.p (HI.pi fun l=>h (i.succAbove (j.succAbove l)))).e (volume_preserving_prodAssoc.symm _)
 --> A : HI (fun y => f i (MeasurableEquiv.prodAssoc.symm y).1.1 * (f (i.succAbove j) (MeasurableEquiv.prodAssoc.symm y).1.2 * (1 / ‖(MeasurableEquiv.prodAssoc.symm y).1.1 - (MeasurableEquiv.prodAssoc.symm y).1.2‖)) * ∏ i_1, f (i.succAbove (j.succAbove i_1)) ((MeasurableEquiv.prodAssoc.symm y).2 i_1)) (b * ∏ i_1, a (i.succAbove (j.succAbove i_1)))
 have B:=A.e (e:=(MeasurableEquiv.refl Space).prodCongr (MeasurableEquiv.piFinSuccAbove (fun _=>Space) j)) ((MeasurePreserving.id volume).prod (volume_preserving_piFinSuccAbove (fun _=>Space) j))
 refine (B.e (volume_preserving_piFinSuccAbove (fun _=>Space) i)).c (fun x=>?_) ?_
 --> x : Fin (5 + 1) → Space  ⊢ (long)
 · change _=f i (x i)*(f _ (x (i.succAbove j))*(1/‖x i-x (i.succAbove j)‖))*∏l,f (i.succAbove (j.succAbove l)) (x (i.succAbove (j.succAbove l)))
   --> ⊢ … = f i (x i) * (f (i.succAbove j) (x (i.succAbove j)) * (1 / ‖x i - x (i.succAbove j)‖)) * ∏ l, f (i.succAbove (j.succAbove l)) (x (i.succAbove (j.succAbove l)))
   rw [Fin.prod_univ_succAbove _ i,Fin.prod_univ_succAbove _ j];/-> ⊢ f i (x i) * (… * ∏ i_1, f (i.succAbove (j.succAbove i_1)) (x (i.succAbove (j.succAbove i_1)))) * (1 / ‖x i - x (i.succAbove j)‖) = f i (x i) * (f (i.succAbove j) (x (i.succAbove j)) * (1 / ‖x i - x (i.succAbove j)‖)) * … -/ ring
 --> ⊢ (b * ∏ l, if l = i ∨ l = i.succAbove j then 1 else a l) = b * ∏ i_1, a (i.succAbove (j.succAbove i_1))
 · rw [Fin.prod_univ_succAbove _ i,Fin.prod_univ_succAbove _ j];/-> ⊢ b * ((if i = i ∨ i = i.succAbove j then 1 else a i) * ((if i.succAbove j = i ∨ i.succAbove j = i.succAbove j then 1 else a (i.succAbove j)) * ∏ i_1, if i.succAbove (j.succAbove i_1) = i ∨ i.succAbove (j.succAbove i_1) = i.succAbove j then 1 else a (i.succAbove (j.succAbove i_1)))) = … -/ simp
def bs (p:ℕ) := ga (al p) (Z (ze p))
def ph (o:ℕ) (x:Space) := ∑p∈range 28,co o p*bs p x
def dp (o:ℕ) (k:Fin 3) (x:Space) := ∑p∈range 28,co o p*(-2*al p*(x-Z (ze p)) k*bs p x)
def tm (s t:ℕ) (x:Cf) := ∏l:Fin 6,ph (orb s t l) (x l)
def ps (s:ℕ) (x:Cf) := ∑t∈range 72,sg t*tm s t x
def ev (i:Fin 6) (k:Fin 3):Cf := Pi.single i (EuclideanSpace.single k 1)
def dd (f:Cf→ℝ) (i k) (x:Cf) := fderiv ℝ f x (ev i k)
@[fun_prop] lemma nsm {n}:ContDiff ℝ n fun x:Space=>‖x‖^2 := contDiff_norm_sq ℝ
@[fun_prop] lemma tms {n} (s t):ContDiff ℝ n (tm s t) := by unfold tm ph bs ga;simp only [ns];/-> ⊢ ContDiff ℝ n fun x => ∏ x_1, ∑ x_2 ∈ range 28, co (orb s t ↑x_1) x_2 * rexp (-al x_2 * ((x x_1 - Z (ze x_2)).ofLp 0 ^ 2 + (x x_1 - Z (ze x_2)).ofLp 1 ^ 2 + (x x_1 - Z (ze x_2)).ofLp 2 ^ 2)) -/ fun_prop
@[fun_prop] lemma pss {n} (s):ContDiff ℝ n (ps s) := by unfold ps;/-> ⊢ ContDiff ℝ n fun x => ∑ t ∈ range 72, sg t * tm s t x -/ fun_prop
lemma ddl {f:Cf→ℝ} (h:ContDiff ℝ 1 f) (i k x):HasDerivAt (fun t:ℝ=>f (x+t•ev i k)) (dd f i k x) 0 := (h.differentiable (by simp) x).hasFDerivAt.hasLineDerivAt _
lemma dn (x A:Space) (k):HasDerivAt (fun t:ℝ=>‖x+t•EuclideanSpace.single k 1-A‖^2) (2*(x-A) k) 0 := …  -- left out, as it's much like another proof
def dt (s t:ℕ) (i:Fin 6) (k) (x:Cf) := dp (orb s t i) k (x i)*∏l,ph (orb s t (i.succAbove l)) (x (i.succAbove l))
lemma dps (s i k x):dd (ps s) i k x=∑t∈range 72,sg t*dt s t i k x := by
 refine (ddl (pss s) i k x).unique (HasDerivAt.fun_sum fun t _=>HasDerivAt.const_mul _ ?_)
 --> t : ℕ;  x✝ : t ∈ range 72  ⊢ HasDerivAt (fun t_1 => tm s t (x + t_1 • ev i k)) (dt s t i k x) 0
 simp only [tm,Fin.prod_univ_succAbove _ i,ev,Pi.add_apply,Pi.smul_apply,Pi.single_eq_same,Pi.single_eq_of_ne (Fin.succAbove_ne _ _),smul_zero,add_zero]
 --> ⊢ HasDerivAt (fun t_1 => ph (orb s t ↑i) (x i + t_1 • EuclideanSpace.single k 1) * ∏ x_1, ph (orb s t ↑(i.succAbove x_1)) (x (i.succAbove x_1))) (dt s t i k x) 0
 refine HasDerivAt.mul_const (HasDerivAt.fun_sum fun p _=>HasDerivAt.const_mul _ ?_) _
 --> p : ℕ;  x✝ : p ∈ range 28
 --> ⊢ HasDerivAt (fun y => bs p (x i + y • EuclideanSpace.single k 1)) (-2 * al p * (x i - Z (ze p)).ofLp k * bs p (x i)) 0
 exact ((dn (x i) (Z (ze p)) k).const_mul (-al p)).exp.congr_deriv (by simp [bs,ga];/-> ⊢ rexp (-(al p * ‖x i - Z (ze p)‖ ^ 2)) * (al p * (2 * ((x i).ofLp k - (Z (ze p)).ofLp k))) = 2 * al p * ((x i).ofLp k - (Z (ze p)).ofLp k) * rexp (-(al p * ‖x i - Z (ze p)‖ ^ 2)) -/ ring)
def nv (x:Space) := 4*(1/‖x-Z (-1.4)‖)+4*(1/‖x-Z 1.4‖)
lemma zd:‖Z (-1.4)-Z 1.4‖=2.8 := by rw [←sq_eq_sq₀ (norm_nonneg _) (by norm_num),zz];norm_num
lemma pot (x:Cf):states.potential x=∑i,((∑j,if j < i then 1/‖x i-x j‖ else 0)-nv (x i))+40/7 := by
 change coulomb [(4,Z (-1.4)),(4,Z 1.4)] x+nuclearRepulsion [(4,Z (-1.4)),(4,Z 1.4)]=_
 --> ⊢ coulomb [(4, Z (-1.4)), (4, Z 1.4)] x + nuclearRepulsion [(4, Z (-1.4)), (4, Z 1.4)] = …
 congr 1
 --> ⊢ coulomb [(4, Z (-1.4)), (4, Z 1.4)] x = ∑ i, ((∑ j, if j < i then 1 / ‖x i - x j‖ else 0) - nv (x i))
 · simp [coulomb,nv,←sum_filter,filter_gt_eq_Iio,div_eq_mul_inv]
 --> ⊢ nuclearRepulsion [(4, Z (-1.4)), (4, Z 1.4)] = 40 / 7
 · simp [nuclearRepulsion,zd];/-> ⊢ 4 * 4 / 2.8 = 40 / 7 -/ norm_num
section
variable (F:Facts)
include F
lemma ap {p q} (h:p<28) (k:q<28):0<al p+al q := add_pos (F.1 p h).1 (F.1 q k).1
def kk (p q:ℕ) := exp (-(al p*al q/(al p+al q))*(ze p-ze q)^2)
lemma bp {p q} (h:p<28) (k:q<28) (x):bs p x*bs q x=kk p q*ga (al p+al q) (Z (mid p q)) x := by
 unfold bs kk;rw [gp (ap F h k),zz];congr 2;ext i;fin_cases i <;> simp [Z,mid];/-> ⊢ (al p + al q)⁻¹ * (al p * ze p) + (al p + al q)⁻¹ * (al q * ze q) = (al p * ze p + al q * ze q) / (al p + al q) -/ ring
lemma iso (a b):HI (fun x=>ph a x*ph b x) (so a b) :=
 (HI.bi (f:=bs) (g:=bs) (w:=fun _=>1) (v:=sp) (co a) (co b) fun p h q k=>((gi (ap F h k) (Z (mid p q))).m (kk p q)).c (fun x=>by rw [bp F h k,mul_one]) rfl).c (fun _=>(mul_one _).symm) rfl
lemma inu (a b z):HI (fun x=>ph a x*ph b x*(1/‖x-Z z‖)) (nu a b z) :=
 HI.bi _ _ fun p h q k=>((gn (ap F h k) (Z (mid p q)) (Z z)).m (kk p q)).c (fun x=>by rw [bp F h k,mul_assoc]) (by rw [zz];/-> ⊢ sp p q * cb (al p + al q) ((mid p q - z) ^ 2) = kk p q * (vol (al p + al q) * cb (al p + al q) ((mid p q - z) ^ 2)) -/ exact mul_assoc _ _ _)
lemma ieo (a b c d):HI (fun x:Space×Space=>ph a x.1*ph b x.1*(ph c x.2*ph d x.2*(1/‖x.1-x.2‖))) (eo a b c d) :=
 HI.bi _ _ fun p h q k=>(HI.bi (n:=28) (f:=fun r (x:Space×Space)=>bs r x.2) (g:=fun r x=>bs r x.2) (w:=fun x=>bs p x.1*bs q x.1*(1/‖x.1-x.2‖)) (v:=ep p q) (co c) (co d) fun r l s m=>((gee (ap F h k) (ap F l m) (Z (mid p q)) (Z (mid r s))).m (kk p q*kk r s)).c (fun x=>by rw [bp F h k,bp F l m,norm_sub_rev];ring) (by rw [zz];unfold ep sp ov kk;ring)).c (fun x=>by unfold ph;ring) rfl
lemma iko (a b):HI (fun x=>∑k,dp a k x*dp b k x) (ko a b) := by
 have:HI (fun x=>∑p∈range 28,∑q∈range 28,co a p*co b q*(4*al p*al q)*(bs p x*bs q x*∑k,(x-Z (ze p)) k*(x-Z (ze q)) k)) (ko a b) := by
  refine HI.sum fun p h=>HI.sum fun q k=>HI.m ?_ _
  --> p : ℕ;  h : p ∈ range 28;  q : ℕ;  k : q ∈ range 28
  --> ⊢ HI (fun x => bs p x * bs q x * …) (sp p q * (3 / (2 * (al p + al q)) + (mid p q - ze p) * (mid p q - ze q)))
  rw [mem_range] at h k
  --> h : p < 28;  k : q < 28
  have P:=ap F h k
  --> P : 0 < al p + al q
  have A:=g1 P
  --> A : HI (fun x => rexp (-(al p + al q) * x ^ 2)) √(π / (al p + al q))
  refine (((((tri (g2 P 0 0) A A).add (tri A (g2 P 0 0) A)).add (tri A A (g2 P (mid p q-ze p) (mid p q-ze q)))).t (Z (mid p q))).m (kk p q)).c (fun x=>?_) (by unfold sp ov kk vol;ring)
  --> x : Space  ⊢ (long)
  rw [bp F h k,ga,ns,mul_add,mul_add,exp_add,exp_add];simp [Fin.sum_univ_three,Z];ring
 refine this.c (fun x=>?_) rfl
 --> x : Space
 --> ⊢ ∑ k, dp a k x * dp b k x = ∑ p ∈ range 28, ∑ q ∈ range 28, co a p * co b q * (4 * al p * al q) * (bs p x * bs q x * ∑ k, (x - Z (ze p)).ofLp k * (x - Z (ze q)).ofLp k)
 simp only [dp,sum_mul_sum];rw [sum_comm];congr! 1;rw [sum_comm];simp only [mul_sum];congr! 2;/-> a✝² : x✝² ∈ range 28;  a✝¹ : x✝¹ ∈ range 28;  x✝ : Fin 3;  a✝ : x✝ ∈ univ  ⊢ co a x✝² * (-2 * al x✝² * (x - Z (ze x✝²)).ofLp x✝ * bs x✝² x) * (co b x✝¹ * (-2 * al x✝¹ * (x - Z (ze x✝¹)).ofLp x✝ * bs x✝¹ x)) = co a x✝² * co b x✝¹ * (4 * al x✝² * al x✝¹) * (bs x✝² x * bs x✝¹ x * ((x - Z (ze x✝²)).ofLp x✝ * (x - Z (ze x✝¹)).ofLp x✝)) -/ ring
lemma iS (a b):HI (fun x=>ps a x*ps b x*1) (SS a b) :=
 HI.bi _ _ fun t _ u _=>(HI.pi fun l:Fin 6=>iso F (orb a t l) (orb b u l)).c (fun x=>by simp [tm,prod_mul_distrib]) (prod_range _)
lemma iV (a b) (i:Fin 6):HI (fun x=>ps a x*ps b x*nv (x i)) (VV a b i) :=
 HI.bi _ _ fun t _ u _=>(one (fun l=>iso F (orb a t l) (orb b u l)) i (((inu F (orb a t i) (orb b u i) (-1.4)).m 4).add ((inu F (orb a t i) (orb b u i) 1.4).m 4))).c (fun x=>by simp only [tm,nv,prod_mul_distrib,Fin.prod_univ_succAbove _ i];ring) (by simp only [prod_range,Fin.val_inj,vo])
lemma iE (a b) (i j:Fin 6) (h:j≠i):HI (fun x=>ps a x*ps b x*(1/‖x i-x j‖)) (EE a b i j) :=
 HI.bi _ _ fun t _ u _=>(two (fun l=>iso F (orb a t l) (orb b u l)) i j h (ieo F _ _ _ _)).c (fun x=>by simp only [tm,prod_mul_distrib]) (by simp only [prod_range,Fin.val_inj])
lemma iK (a b):HI (fun x=>∑i,∑k,dd (ps a) i k x*dd (ps b) i k x) (∑i∈range 6,KK a b i) := by
 rw [sum_range];refine HI.sum fun i _=>?_
 --> i : Fin 6;  x✝ : i ∈ univ  ⊢ HI (fun x => ∑ k, dd (ps a) i k x * dd (ps b) i k x) (KK a b ↑i)
 refine (HI.sum (s:=range 72) fun t _=>HI.sum (s:=range 72) fun u _=>(one (fun l=>iso F (orb a t l) (orb b u l)) i (iko F (orb a t i) (orb b u i))).m (sg t*sg u)).c (fun x=>?_) (by simp only [KK,prod_range,Fin.val_inj])
 --> x : Cf
 --> ⊢ … = ∑ i_1 ∈ range 72, ∑ i_2 ∈ range 72, sg i_1 * sg i_2 * ((∑ k, dp (orb a i_1 ↑i) k (x i) * dp (orb b i_2 ↑i) k (x i)) * ∏ l, ph (orb a i_1 ↑(i.succAbove l)) (x (i.succAbove l)) * ph (orb b i_2 ↑(i.succAbove l)) (x (i.succAbove l)))
 simp only [dps,sum_mul_sum];rw [sum_comm];refine sum_congr rfl fun t _=>?_;rw [sum_comm];simp only [sum_mul,mul_sum,dt,prod_mul_distrib];/-> t : ℕ;  x✝ : t ∈ range 72  ⊢ (long) -/ exact sum_congr rfl fun _ _=>sum_congr rfl fun _ _=>by ring
lemma iP (a b):HI (fun x=>ps a x*ps b x*states.potential x) (HH a b-1/2*∑i∈range 6,KK a b i) := by
 have A (i j:Fin 6):HI (fun x=>ps a x*ps b x*(if j < i then 1/‖x i-x j‖ else 0)) (if j < i then EE a b i j else 0) := by
  split_ifs with h
  --> h : j < i  ⊢ HI (fun x => ps a x * ps b x * (1 / ‖x i - x j‖)) (EE a b ↑i ↑j)
  exacts [iE F a b i j h.ne,by simp [HI]]
 refine ((HI.sum (s:=univ) fun i _=>(HI.sum (s:=univ) fun j _=>A i j).sub (iV F a b i)).add ((iS F a b).m (40/7))).c (fun x=>?_) ?_
 --> x : Cf
 --> ⊢ … = ∑ i, ((∑ i_1, ps a x * ps b x * if i_1 < i then 1 / ‖x i - x i_1‖ else 0) - ps a x * ps b x * nv (x i)) + 40 / 7 * (ps a x * ps b x * 1)
 · simp only [pot,←mul_sum,←mul_sub];/-> ⊢ ps a x * ps b x * (∑ i, ((∑ j, if j < i then 1 / ‖x i - x j‖ else 0) - nv (x i)) + 40 / 7) = ps a x * ps b x * ∑ i, ((∑ i_1, …) - nv (x i)) + 40 / 7 * (ps a x * ps b x * 1) -/ ring
 --> ⊢ HH a b - 1 / 2 * ∑ i ∈ range 6, KK a b i = ∑ i, ((∑ i_1, if i_1 < i then EE a b ↑i ↑i_1 else 0) - VV a b ↑i) + 40 / 7 * SS a b
 · simp only [HH,sum_range,Fin.val_fin_lt];/-> ⊢ 1 / 2 * ∑ i, KK a b ↑i + (∑ x, ((∑ x_1, if x_1 < x then EE a b ↑x ↑x_1 else 0) - VV a b ↑x) + 40 / 7 * SS a b) - 1 / 2 * ∑ i, KK a b ↑i = ∑ x, ((∑ x_1, if x_1 < x then EE a b ↑x ↑x_1 else 0) - VV a b ↑x) + 40 / 7 * SS a b -/ ring
end
def de (v:ℕ) (x y z:Space) := ph 0 x*(ph 1 y*ph v z-ph v y*ph 1 z)-ph 1 x*(ph 0 y*ph v z-ph v y*ph 0 z)+ph v x*(ph 0 y*ph 1 z-ph 1 y*ph 0 z)
lemma pse (s x):ps s x=de (2+2*s) (x 0) (x 1) (x 2)*de (3+2*s) (x 3) (x 4) (x 5)+de (3+2*s) (x 0) (x 1) (x 2)*de (2+2*s) (x 3) (x 4) (x 5) := by
 simp only [ps,tm,Fin.prod_univ_six,sum_range_succ]
 simp [orb,pick,sg,de,show 2+2*s+1=3+2*s by omega,show 3+2*s-1=2+2*s by omega];ring
def rr (x:Cf) := ∑i,‖x i‖^2
lemma allow (F:Facts) (w:ℝ→ℝ) (a b:ℝ):states.Allowed fun x=>w (rr x)*(a*ps 0 x+b*ps 1 x) := by
 have R (x:Cf) (i j):rr (x∘Equiv.swap i j)=rr x := Equiv.sum_comp (Equiv.swap i j) fun i=>‖x i‖^2
 have I (g:Space→Space) (h:∀x z,‖g x-Z z‖^2=‖x-Z z‖^2) (x:Cf):w (rr (g∘x))*(a*ps 0 (g∘x)+b*ps 1 (g∘x))=w (rr x)*(a*ps 0 x+b*ps 1 x) := by
  have k (x):‖g x‖^2=‖x‖^2 := by simpa [ns,Z] using h x 0
  simp only [rr,ps,tm,ph,bs,ga,Function.comp,h,k]
 refine ⟨?_,?_,?_,?_,?_⟩
 --> ⊢ (molecule 6 3 nuclei).Allowed fun x => w (rr x) * (a * ps 0 x + b * ps 1 x)
 · intro i j n h x
   --> i j : Fin 6;  n : i ≠ j;  h : ↑i < 3 ↔ ↑j < 3;  x : Fin 6 → Space
   --> ⊢ (fun x => …) (x ∘ ⇑(Equiv.swap i j)) = -(fun x => w (rr x) * (a * ps 0 x + b * ps 1 x)) x
   have this (s):ps s (x∘Equiv.swap i j)= -ps s x := by
    fin_cases i <;> fin_cases j <;> simp at n h <;> simp [pse,Equiv.swap_apply_def] <;> unfold de <;> ring
   simp only [R,this];/-> ⊢ w (rr x) * (a * -ps 0 x + b * -ps 1 x) = -(w (rr x) * (a * ps 0 x + b * ps 1 x)) -/ ring
 --> ⊢ PureSpin 3 fun x => w (rr x) * (a * ps 0 x + b * ps 1 x)
 · intro j h x
   --> j : Fin 6;  h : 3 ≤ ↑j;  x : Fin 6 → Space
   --> ⊢ (fun x => …) x = ∑ i with ↑i < 3, (fun x => w (rr x) * (a * ps 0 x + b * ps 1 x)) (x ∘ ⇑(Equiv.swap i j))
   have this (s):ps s x=ps s (x∘Equiv.swap 0 j)+ps s (x∘Equiv.swap 1 j)+ps s (x∘Equiv.swap 2 j) := by
    fin_cases j <;> simp at h <;> simp [pse,Equiv.swap_apply_def] <;> unfold de <;> ring
   simp [R,sum_filter,Fin.sum_univ_six,this];ring
 --> ⊢ HasAxialMomentum 0 fun x => w (rr x) * (a * ps 0 x + b * ps 1 x)
 · intro t x
   --> t : ℝ;  x : Fin 6 → Space
   --> ⊢ (fun x => …) (rotateAboutZ t ∘ x) + (fun x => w (rr x) * (a * ps 0 x + b * ps 1 x)) (rotateAboutZ (-t) ∘ x) = 2 * cos (↑0 * t) * (fun x => w (rr x) * (a * ps 0 x + b * ps 1 x)) x
   have this (t):=I (rotateAboutZ t) (fun x z=>by simp [ns,Z,rotateAboutZ];linear_combination (x 0^2+x 1^2)*sin_sq_add_cos_sq t) x
   --> this : ∀ (t : ℝ), w (rr (rotateAboutZ t ∘ x)) * (a * ps 0 (rotateAboutZ t ∘ x) + b * ps 1 (rotateAboutZ t ∘ x)) = w (rr x) * (a * ps 0 x + b * ps 1 x)
   simp only [this];simp;/-> ⊢ … + … = 2 * (w (rr x) * (a * ps 0 x + b * ps 1 x)) -/ ring
 --> ⊢ HasSign (fun r => !₂[r.ofLp 0, -r.ofLp 1, r.ofLp 2]) 1 fun x => w (rr x) * (a * ps 0 x + b * ps 1 x)
 · intro x;rw [one_mul];/-> x : Fin 6 → Space  ⊢ (fun x => …) ((fun r => !₂[r.ofLp 0, -r.ofLp 1, r.ofLp 2]) ∘ x) = (fun x => w (rr x) * (a * ps 0 x + b * ps 1 x)) x -/ exact I _ (by simp [ns,Z]) x
 --> ⊢ HasSign (fun r => -r) (-1) fun x => w (rr x) * (a * ps 0 x + b * ps 1 x)
 · intro x
   --> x : Fin 6 → Space
   --> ⊢ (fun x => …) ((fun r => -r) ∘ x) = -1 * (fun x => w (rr x) * (a * ps 0 x + b * ps 1 x)) x
   have this (o y) (ho:o<6):ph o (-y)=(-1)^o*ph o y := by
    unfold ph;rw [←sum_range_reflect,mul_sum];refine sum_congr rfl fun p h=>?_
    --> p : ℕ;  h : p ∈ range 28  ⊢ co o (28 - 1 - p) * bs (28 - 1 - p) (-y) = (-1) ^ o * (co o p * bs p y)
    rw [mem_range] at h
    --> h : p < 28
    have:‖-y-Z (-ze p)‖^2=‖y-Z (ze p)‖^2 := by simp [ns,Z];/-> ⊢ (-y.ofLp 2 + ze p) ^ 2 = (y.ofLp 2 - ze p) ^ 2 -/ ring
    simp only [show 28-1=27 from rfl,bs,ga,(F.1 p h).2.1,(F.1 p h).2.2,F.2.1 o ho p h,this,mul_assoc]
   simp [pse,de,rr,this];ring
def ch (x:Cf) := smoothTransition (2-rr x)
@[fun_prop] lemma chs {n:ℕ∞}:ContDiff ℝ n ch := smoothTransition.contDiff.comp (by unfold rr;simp only [ns];/-> ⊢ ContDiff ℝ ↑n fun x => 2 - ∑ x_1, ((x x_1).ofLp 0 ^ 2 + (x x_1).ofLp 1 ^ 2 + (x x_1).ofLp 2 ^ 2) -/ fun_prop)
@[fun_prop] lemma ch1:ContDiff ℝ 1 ch := chs (n:=1)
lemma ch0:ch 0=1 := smoothTransition.one_of_one_le (by simp [rr])
lemma chc:HasCompactSupport ch := by
 refine .intro (isCompact_closedBall 0 2) fun x h=>smoothTransition.zero_of_nonpos ?_
 --> x : Cf;  h : x ∉ Metric.closedBall 0 2  ⊢ 2 - rr x ≤ 0
 contrapose! h
 --> h : 0 < 2 - rr x  ⊢ x ∈ Metric.closedBall 0 2
 rw [mem_closedBall_zero_iff,pi_norm_le_iff_of_nonneg (by norm_num)];intro i
 --> i : Fin 6  ⊢ ‖x i‖ ≤ 2
 have:‖x i‖^2≤rr x:=single_le_sum (f:=fun i=>‖x i‖^2) (fun _ _=>sq_nonneg _) (mem_univ i)
 nlinarith
lemma ddc {f} (h:ContDiff ℝ 1 f) (i k):Continuous (dd f i k) := (h.continuous_fderiv (by simp)).clm_apply continuous_const
lemma dds {f} (h:HasCompactSupport f) (i k):HasCompactSupport (dd f i k) := h.fderiv_apply ℝ _
def LI (f:ℝ→Cf→ℝ) (a:ℝ) := (∀e,Integrable (f e)) ∧ Tendsto (fun e=>∫x,f e x) (𝓝 0) (𝓝 a)
lemma LI.c {f g a b} (h:LI f a) (k:∀e x,g e x=f e x) (l:b=a):LI g b := by rwa [funext₂ k,l]
lemma LI.add {f g a b} (h:LI f a) (k:LI g b):LI (fun e x=>f e x+g e x) (a+b) := ⟨fun e=>(h.1 e).add (k.1 e),by simpa only [integral_add (h.1 _) (k.1 _)] using h.2.add k.2⟩
lemma LI.m {f a} (h:LI f a):LI (fun e x=>e*f e x) 0 := ⟨fun e=>(h.1 e).const_mul e,by simpa [integral_const_mul] using tendsto_id.mul h.2⟩
lemma LI.sum {n} {f:Fin n→ℝ→Cf→ℝ} (h:∀i,LI (f i) 0):LI (fun e x=>∑i,f i e x) 0 := ⟨fun e=>integrable_finset_sum _ fun i _=>(h i).1 e,by simpa [integral_finset_sum _ fun i _=>(h i).1 _] using tendsto_finset_sum univ fun i _=>(h i).2⟩
lemma cut {f b c:Cf→ℝ} {a} (h:HI f a) (B:Continuous b) (C:Continuous c) (s:HasCompactSupport b):LI (fun e x=>b (e•x)*c (e•x)*f x) (b 0*c 0*a) := by
 obtain ⟨M,m⟩:=(B.mul C).bounded_above_of_compact_support s.mul_right
 --> M : ℝ;  m : ∀ (x : Cf), ‖(b * c) x‖ ≤ M
 have I (e:ℝ):Integrable fun x=>b (e•x)*c (e•x)*f x := h.1.bdd_mul (Continuous.aestronglyMeasurable (by fun_prop)) (.of_forall fun x=>m (e•x))
 refine ⟨I,?_⟩
 --> ⊢ Tendsto (fun e => ∫ (x : Cf), (fun e x => b (e • x) * c (e • x) * f x) e x) (𝓝 0) (𝓝 (b 0 * c 0 * a))
 have:=continuous_of_dominated (fun e=>(I e).1) (fun e=>.of_forall fun x=>by rw [norm_mul];exact mul_le_mul_of_nonneg_right (m (e•x)) (norm_nonneg _)) (h.1.norm.const_mul M) (.of_forall fun x=>by fun_prop)
 --> this : Continuous fun x => ∫ (a : Cf), b (x • a) * c (x • a) * f a
 simpa [integral_const_mul,h.2] using this.tendsto 0
def cp (s:ℕ) (e:ℝ) (x:Cf) := ch (e•x)*ps s x
@[fun_prop] lemma cps (s e):ContDiff ℝ 1 (cp s e) := by unfold cp;/-> ⊢ ContDiff ℝ 1 fun x => ch (e • x) * ps s x -/ fun_prop
lemma dcp (s e i k x):dd (cp s e) i k x=e*dd ch i k (e•x)*ps s x+ch (e•x)*dd (ps s) i k x := by
 have:HasFDerivAt (cp s e) _ x:=((ch1.differentiable (by simp) (e•x)).hasFDerivAt.comp x ((hasFDerivAt_id (𝕜:=ℝ) x).const_smul e)).mul ((pss (n:=1) s).differentiable (by simp) x).hasFDerivAt
 --> this : HasFDerivAt (cp s e) ((ch ∘ HSMul.hSMul e) x • fderiv ℝ (ps s) x + ps s x • fderiv ℝ ch (e • x) ∘SL (e • ContinuousLinearMap.id ℝ Cf)) x
 simp [dd,this.fderiv];/-> ⊢ ch (e • x) * (fderiv ℝ (ps s) x) (ev i k) + ps s x * (e * (fderiv ℝ ch (e • x)) (ev i k)) = e * (fderiv ℝ ch (e • x)) (ev i k) * ps s x + ch (e • x) * (fderiv ℝ (ps s) x) (ev i k) -/ ring
def hd (f g:Cf→ℝ) (x:Cf) := 1/2*(∑i,∑k,dd f i k x*dd g i k x)+f x*g x*states.potential x
lemma en (f):states.energy f=∫x,hd f f x := by
 unfold Particles.energy;congr 1;ext x
 --> x : Fin 6 → Space  ⊢ kinetic states.mass f x + states.potential x * f x ^ 2 = hd f f x
 change (∑i,∑k,dd f i k x^2/(2*1))+_=_
 --> ⊢ ∑ i, ∑ k, dd f i k x ^ 2 / (2 * 1) + states.potential x * f x ^ 2 = hd f f x
 simp only [hd,←sum_div,sq];/-> ⊢ (∑ i, ∑ i_1, dd f i i_1 x * dd f i i_1 x) / (2 * 1) + states.potential x * (f x * f x) = 1 / 2 * ∑ i, ∑ k, dd f i k x * dd f i k x + f x * f x * states.potential x -/ ring
lemma lS (F:Facts) (a b):LI (fun e x=>cp a e x*cp b e x) (SS a b) := (cut (iS F a b) ch1.continuous ch1.continuous chc).c (fun e x=>by unfold cp;ring) (by simp [ch0])
lemma lH (F:Facts) (a b):LI (fun e=>hd (cp a e) (cp b e)) (HH a b) := by
 have C:=ch1.continuous
 --> C : Continuous ch
 have I (a b i k):Integrable fun x=>ps a x*dd (ps b) i k x := by
  refine ((iS F a a).add (iK F b b)).1.mono' ((pss (n:=1) a).continuous.mul (ddc (pss b) i k)).aestronglyMeasurable (.of_forall fun x=>?_)
  --> x : Cf
  --> ⊢ ‖ps a x * dd (ps b) i k x‖ ≤ ps a x * ps a x * 1 + ∑ i, ∑ k, dd (ps b) i k x * dd (ps b) i k x
  have:=single_le_sum (f:=fun p:Fin 6×Fin 3=>dd (ps b) p.1 p.2 x*dd (ps b) p.1 p.2 x) (fun _ _=>mul_self_nonneg _) (mem_univ (i,k))
  --> this : dd (ps b) (i, k).1 (i, k).2 x * dd (ps b) (i, k).1 (i, k).2 x ≤ ∑ x_1, dd (ps b) x_1.1 x_1.2 x * dd (ps b) x_1.1 x_1.2 x
  simp only [Fintype.sum_prod_type] at this
  --> this : dd (ps b) i k x * dd (ps b) i k x ≤ ∑ x_1, ∑ x_2, dd (ps b) x_1 x_2 x * dd (ps b) x_1 x_2 x
  rw [norm_eq_abs,abs_le];/-> ⊢ -(ps a x * ps a x * 1 + …) ≤ ps a x * dd (ps b) i k x ∧ ps a x * dd (ps b) i k x ≤ ps a x * ps a x * 1 + ∑ i, ∑ k, dd (ps b) i k x * dd (ps b) i k x -/ constructor <;> nlinarith [sq_nonneg (ps a x+dd (ps b) i k x),sq_nonneg (ps a x-dd (ps b) i k x)]
 have J (a b i k):=cut (HI.m ⟨I a b i k,rfl⟩ (1/2)) C (ddc ch1 i k) chc
 --> J : ∀ (a b : ℕ) (i : Fin 6) (k : Fin 3), LI (fun e x => ch (e • x) * dd ch i k (e • x) * (1 / 2 * (ps a x * dd (ps b) i k x))) (ch 0 * dd ch i k 0 * (1 / 2 * ∫ (x : Cf), ps a x * dd (ps b) i k x))
 have K:=LI.sum fun i=>LI.sum fun k=>(((J a b i k).add (J b a i k)).add (cut ((iS F a b).m (1/2)) (ddc ch1 i k) (ddc ch1 i k) (dds chc i k)).m).m
 --> K : LI (fun e x => ∑ i, ∑ i_1, e * (ch (e • x) * dd ch i i_1 (e • x) * (1 / 2 * (ps a x * dd (ps b) i i_1 x)) + ch (e • x) * dd ch i i_1 (e • x) * (1 / 2 * (ps b x * dd (ps a) i i_1 x)) + e * (dd ch i i_1 (e • x) * dd ch i i_1 (e • x) * (1 / 2 * (ps a x * ps b x * 1))))) 0
 refine ((cut (((iK F a b).m (1/2)).add (iP F a b)) C C chc).add K).c (fun e x=>?_) (by simp [ch0])
 --> e : ℝ;  x : Cf
 --> ⊢ hd (cp a e) (cp b e) x = ch (e • x) * ch (e • x) * (1 / 2 * ∑ i, ∑ k, dd (ps a) i k x * dd (ps b) i k x + ps a x * ps b x * states.potential x) + ∑ i, ∑ i_1, e * (ch (e • x) * dd ch i i_1 (e • x) * (1 / 2 * (ps a x * dd (ps b) i i_1 x)) + ch (e • x) * dd ch i i_1 (e • x) * (1 / 2 * (ps b x * dd (ps a) i i_1 x)) + e * (dd ch i i_1 (e • x) * dd ch i i_1 (e • x) * (1 / 2 * (ps a x * ps b x * 1))))
 simp only [hd,dcp,cp,Fin.sum_univ_six,Fin.sum_univ_three];ring
lemma upper (F:Facts):∃ψ:Fin 2→Cf→ℝ,∀c:Fin 2→ℝ,∑a,c a^2=1→states.IsState (∑a,c a•ψ a)∧states.energy (∑a,c a•ψ a)≤ub := by
 let S (a b e):=∫x,cp a e x*cp b e x
 let H (a b e):=∫x,hd (cp a e) (cp b e) x
 have s (a b):Tendsto (S a b) (𝓝[≠] 0) (𝓝 (SS a b)):=(lS F a b).2.mono_left nhdsWithin_le_nhds
 have m (a b):Tendsto (fun e=>ub*S a b e-H a b e) (𝓝[≠] 0) (𝓝 (MM a b)):=((s a b).const_mul ub).sub ((lH F a b).2.mono_left nhdsWithin_le_nhds)
 obtain ⟨f1,f2,f3,f4⟩:=F.2.2.1
 --> f1 : 0 < SS 0 0;  f2 : 0 < SS 0 0 * SS 1 1 - SS 0 1 ^ 2;  f3 : 0 < MM 0 0
 --> f4 : 0 < MM 0 0 * MM 1 1 - MM 0 1 ^ 2
 obtain ⟨e,⟨⟨⟨h1,h2⟩,h3⟩,h4⟩,he⟩:=(((((s 0 0).eventually_const_lt f1).and ((((s 0 0).mul (s 1 1)).sub ((s 0 1).pow 2)).eventually_const_lt f2)).and ((m 0 0).eventually_const_lt f3)).and ((((m 0 0).mul (m 1 1)).sub ((m 0 1).pow 2)).eventually_const_lt f4) |>.and self_mem_nhdsWithin).exists
 --> e : ℝ;  he : e ∉ {0}
 --> h4 : 0 < (ub * S 0 0 e - H 0 0 e) * (ub * S 1 1 e - H 1 1 e) - (ub * S 0 1 e - H 0 1 e) ^ 2
 --> h3 : 0 < ub * S 0 0 e - H 0 0 e;  h1 : 0 < S 0 0 e;  h2 : 0 < S 0 0 e * S 1 1 e - S 0 1 e ^ 2
 let f (a b:ℝ) (x:Cf):=ch (e•x)*(a*ps 0 x+b*ps 1 x)
 have E (a b):f a b=fun x=>a*cp 0 e x+b*cp 1 e x := by ext x;simp only [f,cp];/-> x : Cf  ⊢ ch (e • x) * (a * ps 0 x + b * ps 1 x) = a * (ch (e • x) * ps 0 x) + b * (ch (e • x) * ps 1 x) -/ ring
 have K (a b:ℝ) (n:a^2*S 0 0 e+2*a*b*S 0 1 e+b^2*S 1 1 e=1):states.IsState (f a b)∧states.energy (f a b)≤ub := by
  refine ⟨⟨(chs.comp (by fun_prop)).mul (by fun_prop),(chc.comp_smul he).mul_right,?_,?_⟩,?_⟩
  --> ⊢ states.Allowed (f a b)
  · have this (x:Cf):rr (e•x)=e^2*rr x := by simp [rr,norm_smul,mul_pow,mul_sum]
    simp only [f,ch,this];/-> ⊢ states.Allowed fun x => (2 - e ^ 2 * rr x).smoothTransition * (a * ps 0 x + b * ps 1 x) -/ exact allow F (fun r=>smoothTransition (2-e^2*r)) a b
  --> ⊢ ∫ (x : Fin 6 → Space), f a b x ^ 2 = 1
  · have I (a b):HI _ (S a b e):=⟨(lS F a b).1 e,rfl⟩
    --> I : ∀ (a b : ℕ), HI ((fun e x => cp a e x * cp b e x) e) (S a b e)
    exact (((((I 0 0).m (a^2)).add ((I 0 1).m (2*a*b))).add ((I 1 1).m (b^2))).c (fun x=>by simp only [E];ring) n.symm).2
  --> ⊢ states.energy (f a b) ≤ ub
  · have I (a b):HI _ (H a b e):=⟨(lH F a b).1 e,rfl⟩
    --> I : ∀ (a b : ℕ), HI ((fun e => hd (cp a e) (cp b e)) e) (H a b e)
    have D (i k x):dd (f a b) i k x=a*dd (cp 0 e) i k x+b*dd (cp 1 e) i k x := by
     rw [E];/-> ⊢ dd (fun x => a * cp 0 e x + b * cp 1 e x) i k x = a * dd (cp 0 e) i k x + b * dd (cp 1 e) i k x -/ exact (ddl (by fun_prop) i k x).unique (((ddl (cps 0 e) i k x).const_mul a).add ((ddl (cps 1 e) i k x).const_mul b))
    rw [en,(((((I 0 0).m (a^2)).add ((I 0 1).m (2*a*b))).add ((I 1 1).m (b^2))).c (g:=hd (f a b) (f a b)) (fun x=>by simp only [hd,D];simp only [E,Fin.sum_univ_six,Fin.sum_univ_three];ring) rfl).2]
    --> ⊢ a ^ 2 * H 0 0 e + 2 * a * b * H 0 1 e + b ^ 2 * H 1 1 e ≤ ub
    rw [←mul_one ub,←n];apply le_of_mul_le_mul_left _ h3
    --> ⊢ (ub * S 0 0 e - H 0 0 e) * (… + b ^ 2 * H 1 1 e) ≤ (ub * S 0 0 e - H 0 0 e) * (ub * (a ^ 2 * S 0 0 e + 2 * a * b * S 0 1 e + b ^ 2 * S 1 1 e))
    linarith [mul_nonneg h4.le (sq_nonneg b),sq_nonneg (a*(ub*S 0 0 e-H 0 0 e)+b*(ub*S 0 1 e-H 0 1 e))]
 generalize S 0 0 e=A at K h1 h2
 --> A : ℝ;  K : ∀ (a b : ℝ), a ^ 2 * A + 2 * a * b * S 0 1 e + b ^ 2 * S 1 1 e = 1 → …;  h1 : 0 < A
 --> h2 : 0 < A * S 1 1 e - S 0 1 e ^ 2
 generalize S 0 1 e=B at K h2
 --> B : ℝ;  K : ∀ (a b : ℝ), a ^ 2 * A + 2 * a * b * B + b ^ 2 * S 1 1 e = 1 → …
 --> h2 : 0 < A * S 1 1 e - B ^ 2
 generalize S 1 1 e=C at K h2
 --> C : ℝ
 --> K : ∀ (a b : ℝ), a ^ 2 * A + 2 * a * b * B + b ^ 2 * C = 1 → states.IsState (f a b) ∧ states.energy (f a b) ≤ ub
 --> h2 : 0 < A * C - B ^ 2
 obtain ⟨u,hu⟩:∃u:ℝ,u^2*A=1:=⟨√A⁻¹,by rw [sq_sqrt (by positivity)];/-> ⊢ A⁻¹ * A = 1 -/ field_simp⟩
 obtain ⟨v,hv⟩:∃v:ℝ,v^2*(A*(A*C-B^2))=1:=⟨√(A*(A*C-B^2))⁻¹,by rw [sq_sqrt (by positivity)];/-> ⊢ (A * (A * C - B ^ 2))⁻¹ * (A * (A * C - B ^ 2)) = 1 -/ field_simp⟩
 refine ⟨![f u 0,f (-v*B) (v*A)],fun c h=>?_⟩
 --> c : Fin 2 → ℝ;  h : ∑ a, c a ^ 2 = 1
 --> ⊢ states.IsState (∑ a, c a • ![f u 0, f (-v * B) (v * A)] a) ∧ states.energy (∑ a, c a • ![f u 0, f (-v * B) (v * A)] a) ≤ ub
 rw [Fin.sum_univ_two] at h
 --> h : c 0 ^ 2 + c 1 ^ 2 = 1
 have:∑a,c a•![f u 0,f (-v*B) (v*A)] a=f (c 0*u-c 1*v*B) (c 1*v*A) := by ext x;simp [f];/-> x : Cf  ⊢ c 0 * (ch (e • x) * (u * ps 0 x)) + c 1 * (ch (e • x) * (-(v * B * ps 0 x) + v * A * ps 1 x)) = ch (e • x) * ((c 0 * u - c 1 * v * B) * ps 0 x + c 1 * v * A * ps 1 x) -/ ring
 rw [this];apply K;/-> ⊢ (c 0 * u - c 1 * v * B) ^ 2 * A + 2 * (c 0 * u - c 1 * v * B) * (c 1 * v * A) * B + (c 1 * v * A) ^ 2 * C = 1 -/ linear_combination h+c 0^2*hu+c 1^2*hv
lemma dom {f w:Cf→ℝ} (c:Continuous f) (s:HasCompactSupport f) (h:Integrable fun x:Cf=>(∏l,ga 1 0 (x l))*w x):Integrable fun x=>f x*w x := by
 have P (x:Cf):(∏l,ga 1 0 (x l))≠0 := by unfold ga;/-> ⊢ ∏ l, rexp (-1 * ‖x l - 0‖ ^ 2) ≠ 0 -/ positivity
 have C:Continuous fun x:Cf=>f x*(∏l,ga 1 0 (x l))⁻¹:=c.mul (Continuous.inv₀ (by unfold ga;fun_prop) P)
 obtain ⟨M,m⟩:=C.bounded_above_of_compact_support s.mul_right
 --> M : ℝ;  m : ∀ (x : Cf), ‖f x * (∏ l, ga 1 0 (x l))⁻¹‖ ≤ M
 exact (h.bdd_mul C.aestronglyMeasurable (.of_forall m)).congr (.of_forall fun x=>by have:=P x;dsimp only;/-> x : Cf;  this : ∏ l, ga 1 0 (x l) ≠ 0  ⊢ f x * (∏ l, ga 1 0 (x l))⁻¹ * ((∏ l, ga 1 0 (x l)) * w x) = f x * w x -/ field_simp)
lemma domn {f:Cf→ℝ} (c:Continuous f) (s:HasCompactSupport f) (i A):Integrable fun x=>f x*(1/‖x i-A‖) :=
 dom c s ((one (fun _=>gi one_pos 0) i (gn one_pos 0 A)).c (fun x=>by rw [Fin.prod_univ_succAbove _ i];ring) rfl).1
def rep (x:Cf) := ∑i,∑j,if j < i then 1/‖x i-x j‖ else 0
lemma dome {f:Cf→ℝ} (c:Continuous f) (s:HasCompactSupport f):Integrable fun x=>f x*rep x := by
 simp only [rep,mul_sum];refine integrable_finset_sum _ fun i _=>integrable_finset_sum _ fun j _=>?_
 --> i : Fin 6;  x✝¹ : i ∈ univ;  j : Fin 6;  x✝ : j ∈ univ
 --> ⊢ Integrable (fun x => f x * if j < i then 1 / ‖x i - x j‖ else 0) volume
 split_ifs with h
 --> h : j < i  ⊢ Integrable (fun x => f x * (1 / ‖x i - x j‖)) volume
 · exact dom c s (two (fun _=>gi one_pos 0) i j h.ne ((gee one_pos one_pos 0 0).c (fun x=>by rw [norm_sub_rev];ring) rfl)).1
 --> h : ¬j < i  ⊢ Integrable (fun x => f x * 0) volume
 · simp
lemma cell {r:ℝ} (h:0≤r) (n):gr n≤r∨∃i < n,gr i≤r∧r≤gr (i+1) := by
 induction n with
 --> ⊢ gr 0 ≤ r ∨ ∃ i < 0, gr i ≤ r ∧ r ≤ gr (i + 1)
 | zero=>left;/-> ⊢ gr 0 ≤ r -/ simpa [gr]
 | succ n k=>
  --> k : gr n ≤ r ∨ ∃ i < n, gr i ≤ r ∧ r ≤ gr (i + 1)
  --> ⊢ gr (n + 1) ≤ r ∨ ∃ i < n + 1, gr i ≤ r ∧ r ≤ gr (i + 1)
  rcases k with k|⟨i,a,b⟩
  --> k : gr n ≤ r
  · exact (le_total (gr (n+1)) r).imp id fun l=>⟨n,by omega,k,l⟩
  --> i : ℕ;  a : i < n;  b : gr i ≤ r ∧ r ≤ gr (i + 1)
  · exact .inr ⟨i,by omega,b⟩
lemma gr0 (i):0≤gr i := sq_nonneg _
lemma ov0 (a b s):0≤ov a b s := by unfold ov vol;positivity
lemma ovm {a b r s:ℝ} (A:0<a) (B:0<b) (h:0≤r) (k:r≤ s):ov a b (s^2)≤ov a b (r^2) := by unfold ov vol;simp only [neg_mul];gcongr
def el (r:ℝ) := UU r-Q0 r*pp r-Q1 r*pp r^2/8
def ro (e:ℝ) (A x:Space) := √(‖x-A‖^2+e)
def fl (e:ℝ) (A:Space) (k:Fin 3) (x:Space) := (x-A) k*(pp (ro e A x)/ro e A x)
def df (e:ℝ) (A:Space) (k:Fin 3) (x:Space) := pp (ro e A x)/ro e A x-(x-A) k^2/ro e A x^2*(Q1 (ro e A x)*pp (ro e A x)^2/4+pp (ro e A x)/ro e A x)
lemma rop {e} (h:0<e) (A x):0<ro e A x := by unfold ro;positivity
lemma rog {e} (h:0<e) (A x):‖x-A‖≤ro e A x := le_sqrt_of_sq_le (by linarith)
def us (x:Space) := UU ‖x-Z (-1.4)‖+UU ‖x-Z 1.4‖
section
variable (F:Facts)
include F
lemma qp {r:ℝ} (h:0 ≤ r):0 ≤ Q0 r∧0 ≤ Q1 r∧0<pp r := by
 have:0 ≤ Q0 r∧0 ≤ Q1 r := by constructor <;> exact sum_nonneg fun k m=>by have:=F.2.2.2.1 k (mem_range.1 m);positivity
 obtain ⟨a,b⟩:=this
 --> a : 0 ≤ Q0 r;  b : 0 ≤ Q1 r
 exact ⟨a,b,by unfold pp;/-> ⊢ 0 < 4 / (1 + r * Q0 r) -/ positivity⟩
lemma qm {r s:ℝ} (h:0 ≤ r) (l:r ≤  s):Q0 r ≤ Q0 s∧Q1 r ≤ Q1 s∧pp s ≤ pp r := by
 have:Q0 r ≤ Q0 s∧Q1 r ≤ Q1 s := by constructor <;> exact sum_le_sum fun k m=>by have:=F.2.2.2.1 k (mem_range.1 m);gcongr
 obtain ⟨a,b⟩:=this
 --> a : Q0 r ≤ Q0 s;  b : Q1 r ≤ Q1 s
 have:=(qp F h).1
 --> this : 0 ≤ Q0 r
 have:=h.trans l
 --> this : 0 ≤ s
 exact ⟨a,b,by unfold pp;/-> ⊢ 4 / (1 + s * Q0 s) ≤ 4 / (1 + r * Q0 r) -/ gcongr⟩
lemma um {r s:ℝ} (h:0 ≤ r) (l:r ≤  s):UU s ≤ UU r∧WW s ≤ WW r := by
 constructor <;> exact sum_le_sum fun k m=>by obtain ⟨a,b,c,d⟩:=F.2.2.2.2.1 k (mem_range.1 m);exact mul_le_mul_of_nonneg_left (ovm b (by assumption) h l) (by positivity)
lemma u0 (r):0 ≤ UU r∧0 ≤ WW r := by
 constructor <;> exact sum_nonneg fun k m=>by obtain ⟨a,b,c,d⟩:=F.2.2.2.2.1 k (mem_range.1 m);exact mul_nonneg (by positivity) (ov0 _ _ _)
lemma wl {r:ℝ} (h:0<r):WW r ≤ 1/r := by
 rw [le_div_iff₀' h]
 --> ⊢ r * WW r ≤ 1
 rcases cell h.le 1200000 with k|⟨i,a,b,c⟩
 --> k : gr 1200000 ≤ r
 · have:r^2*WW r ≤ r := by
    refine le_trans ?_ (F.2.2.2.2.2.2.1.trans k)
    --> ⊢ r ^ 2 * WW r ≤ ∑ k ∈ range 6, kw k * vol (ka k + ka k) / (ka k * ka k / (ka k + ka k))
    rw [WW,mul_sum];refine sum_le_sum fun k m=>?_
    --> k : ℕ;  m : k ∈ range 6
    --> ⊢ r ^ 2 * (kw k * ov (ka k) (ka k) (r ^ 2)) ≤ kw k * vol (ka k + ka k) / (ka k * ka k / (ka k + ka k))
    obtain ⟨a,b,-⟩:=F.2.2.2.2.1 k (mem_range.1 m)
    --> a : 0 < kw k;  b : 0 < ka k
    rw [le_div_iff₀ (by positivity),ov]
    --> ⊢ r ^ 2 * (kw k * (rexp (-(ka k * ka k / (ka k + ka k)) * r ^ 2) * vol (ka k + ka k))) * (ka k * ka k / (ka k + ka k)) ≤ kw k * vol (ka k + ka k)
    generalize ka k*ka k/(ka k+ka k)=q
    --> q : ℝ  ⊢ r ^ 2 * (kw k * (rexp (-q * r ^ 2) * vol (ka k + ka k))) * q ≤ kw k * vol (ka k + ka k)
    have:q*r^2*exp (-q*r^2) ≤ 1 := by rw [neg_mul,exp_neg,←div_eq_mul_inv,div_le_one (exp_pos _)];/-> ⊢ q * r ^ 2 ≤ rexp (q * r ^ 2) -/ linarith [add_one_le_exp (q*r^2)]
    linarith [mul_le_mul_of_nonneg_left this (show 0 ≤ kw k*vol (ka k+ka k) by unfold vol;/-> ⊢ 0 ≤ kw k * √(π / (ka k + ka k)) ^ 3 -/ positivity)]
   apply le_of_mul_le_mul_left _ h;/-> ⊢ r * (r * WW r) ≤ r * 1 -/ linarith
 --> i : ℕ;  a : i < 1200000;  b : gr i ≤ r;  c : r ≤ gr (i + 1)
 · exact (mul_le_mul c (um F (gr0 i) b).2 (u0 F r).2 (gr0 _)).trans (F.2.2.2.2.2.1 i a)
lemma pq {r:ℝ} (h:0 ≤ r):pp r*(1+r*Q0 r)=4 := by have:=(qp F h).1;unfold pp;/-> this : 0 ≤ Q0 r  ⊢ 4 / (1 + r * Q0 r) * (1 + r * Q0 r) = 4 -/ field_simp
lemma ec {r:ℝ} (h:0<r):∃i<48001,et i ≤ el r∧pp r ≤ pt i∧(i<48000→ r ≤ gr (i+1)) := by
 obtain ⟨p,q,s⟩:=qp F h.le
 --> p : 0 ≤ Q0 r;  q : 0 ≤ Q1 r;  s : 0 < pp r
 rcases cell h.le 48000 with k|⟨i,a,b,c⟩
 --> k : gr 48000 ≤ r
 · have P:pp r ≤ pt 48000:=(qm F (gr0 _) k).2.2
   refine ⟨48000,by omega,?_,P,by simp⟩
   --> ⊢ et 48000 ≤ el r
   have Q:Q1 r ≤ 12*Q0 r := by
    rw [Q0,mul_sum];refine sum_le_sum fun k m=>?_
    --> k : ℕ;  m : k ∈ range 12  ⊢ pc k * ((↑k + 1) * r ^ k) ≤ 12 * (pc k * r ^ k)
    have a:=F.2.2.2.1 k (mem_range.1 m)
    --> a : 0 ≤ pc k
    have b:(k:ℝ)+1 ≤ 12 := by exact_mod_cast mem_range.1 m
    nlinarith [mul_nonneg a (pow_nonneg h.le k)]
   have G:gr 48000=16 := by norm_num [gr]
   rw [G] at k
   --> k : 16 ≤ r
   have A:Q0 r*pp r ≤ 1/4 := by nlinarith [pq F h.le,mul_nonneg p s.le]
   simp only [et,lt_irrefl,if_false,G,el]
   --> ⊢ -(4 + 6 * pt 48000) / 16 ≤ UU r - Q0 r * pp r - Q1 r * pp r ^ 2 / 8
   linarith [(u0 F r).1,mul_le_mul_of_nonneg_left A s.le,mul_le_mul_of_nonneg_left Q (sq_nonneg (pp r))]
 --> i : ℕ;  a : i < 48000;  b : gr i ≤ r;  c : r ≤ gr (i + 1)
 · have P:pp r ≤ pt i:=(qm F (gr0 _) b).2.2
   refine ⟨i,by omega,?_,P,fun _=>c⟩
   --> ⊢ et i ≤ el r
   obtain ⟨_,_,_⟩:=qm F h.le c
   --> left✝¹ : Q0 r ≤ Q0 (gr (i + 1));  left✝ : Q1 r ≤ Q1 (gr (i + 1));  right✝ : pp (gr (i + 1)) ≤ pp r
   obtain ⟨_,_,_⟩:=qp F (gr0 (i+1))
   --> left✝¹ : 0 ≤ Q0 (gr (i + 1));  left✝ : 0 ≤ Q1 (gr (i + 1));  right✝ : 0 < pp (gr (i + 1))
   have:=(um F h.le c).1
   --> this : UU (gr (i + 1)) ≤ UU r
   rw [et,if_pos a,el];/-> ⊢ UU (gr (i + 1)) - Q0 (gr (i + 1)) * pt i - Q1 (gr (i + 1)) * pt i ^ 2 / 8 ≤ UU r - Q0 r * pp r - Q1 r * pp r ^ 2 / 8 -/ gcongr
lemma e2 {r s:ℝ} (h:0<r) (k:0<s) (l:2.8 ≤ r+s):mu ≤ el r+el s-(pp r+pp s)^2/2 := by
 obtain ⟨i,a,b,c,d⟩:=ec F h
 --> i : ℕ;  a : i < 48001;  b : et i ≤ el r;  c : pp r ≤ pt i;  d : i < 48000 → r ≤ gr (i + 1)
 obtain ⟨j,A,B,C,D⟩:=ec F k
 --> j : ℕ;  A : j < 48001;  B : et j ≤ el s;  C : pp s ≤ pt j;  D : j < 48000 → s ≤ gr (j + 1)
 rcases F.2.2.2.2.2.2.2.1 i a j A with ⟨u,v,w⟩|w
 --> u : i < 48000;  v : j < 48000;  w : (i + 1) ^ 2 + (j + 1) ^ 2 < 403200000
 · have u:=d u;have v:=D v
   --> u : r ≤ gr (i + 1);  v : s ≤ gr (j + 1)
   have:((i:ℝ)+1)^2+((j:ℝ)+1)^2<403200000 := by exact_mod_cast w
   unfold gr at u v;push_cast at u v;exfalso;/-> u : r ≤ ((↑i + 1) / 12000) ^ 2;  v : s ≤ ((↑j + 1) / 12000) ^ 2  ⊢ False -/ linarith
 --> w : mu ≤ et i + et j - (pt i + pt j) ^ 2 / 2
 · linarith [pow_le_pow_left₀ (add_pos (qp F h.le).2.2 (qp F k.le).2.2).le (add_le_add c C) 2]
lemma fls {e} (h:0<e) (A k):ContDiff ℝ 1 (fl e A k) := by
 have R:ContDiff ℝ 1 (ro e A):=ContDiff.sqrt (by simp only [ns];fun_prop) fun x=>by positivity
 refine ContDiff.mul (by fun_prop) (ContDiff.div (ContDiff.div contDiff_const (by unfold Q0;fun_prop) fun x=>?_) R fun x=>(rop h A x).ne')
 --> x : Space  ⊢ 1 + ro e A x * Q0 (ro e A x) ≠ 0
 have a:=rop h A x;have:=(qp F a.le).1;/-> a : 0 < ro e A x;  this : 0 ≤ Q0 (ro e A x) -/ positivity
lemma pd {r:ℝ} (h:0<r):HasDerivAt pp (-Q1 r*pp r^2/4) r := by
 have:=(qp F h.le).1
 --> this : 0 ≤ Q0 r
 have D:HasDerivAt (fun r=>r*Q0 r) (Q1 r) r := by
  simp only [Q0,mul_sum,mul_left_comm _ (pc _),←pow_succ']
  --> ⊢ HasDerivAt (fun r => ∑ x ∈ range 12, pc x * r ^ (x + 1)) (Q1 r) r
  exact HasDerivAt.fun_sum fun k _=>((hasDerivAt_pow (k+1) r).const_mul (pc k)).congr_deriv (by simp)
 exact ((hasDerivAt_const r (4:ℝ)).div (D.const_add 1) (by positivity)).congr_deriv (by unfold pp;field_simp;/-> ⊢ 0 * (1 + r * Q0 r) - 4 * Q1 r = -(4 * Q1 r) -/ ring)
lemma fld {e} (h:0<e) (A k x):HasDerivAt (fun t:ℝ=>fl e A k (x+t•EuclideanSpace.single k 1)) (df e A k x) 0 := by
 have p:=rop h A x
 --> p : 0 < ro e A x
 have R:HasDerivAt (fun t:ℝ=>ro e A (x+t•EuclideanSpace.single k 1)) (2*(x-A) k/(2*ro e A x)) 0:=(((dn x A k).add_const e).sqrt (by positivity)).congr_deriv (by simp [ro])
 have L:HasDerivAt (fun t:ℝ=>(x+t•EuclideanSpace.single k 1-A:Space) k) 1 0 := by simpa using ((hasDerivAt_id' (0:ℝ)).const_add (x k)).sub_const (A k)
 exact (L.mul (((pd F p).div (hasDerivAt_id' _) p.ne').comp_of_eq 0 R (by simp))).congr_deriv (by simp [df];field_simp;/-> ⊢ pp (ro e A x) * (ro e A x ^ 2 * 4 + (x.ofLp k - A.ofLp k) ^ 2 * (-(pp (ro e A x) * ro e A x * Q1 (ro e A x)) - 4)) = pp (ro e A x) * (ro e A x ^ 2 * 4 - (x.ofLp k - A.ofLp k) ^ 2 * (pp (ro e A x) * ro e A x * Q1 (ro e A x) + 4)) -/ ring)
lemma fb {e} (h:0<e) (A x):el (ro e A x)+4*(1/ro e A x)-UU ‖x-A‖ ≤ (∑k,df e A k x)/2 ∧ ‖(pp (ro e A x)/ro e A x)•(x-A)‖ ≤ pp (ro e A x) := by
 have p:=rop h A x;have g:=rog h A x
 --> p : 0 < ro e A x;  g : ‖x - A‖ ≤ ro e A x
 unfold df;generalize ro e A x=r at *;generalize x-A=y at *
 --> r : ℝ;  p : 0 < r;  y : Space;  g : ‖y‖ ≤ r
 --> ⊢ el r + 4 * (1 / r) - UU ‖y‖ ≤ (∑ k, (pp r / r - y.ofLp k ^ 2 / r ^ 2 * (Q1 r * pp r ^ 2 / 4 + pp r / r))) / 2 ∧ ‖(pp r / r) • y‖ ≤ pp r
 obtain ⟨a,b,c⟩:=qp F p.le
 --> a : 0 ≤ Q0 r;  b : 0 ≤ Q1 r;  c : 0 < pp r
 constructor
 --> ⊢ el r + 4 * (1 / r) - UU ‖y‖ ≤ (∑ k, (pp r / r - y.ofLp k ^ 2 / r ^ 2 * (Q1 r * pp r ^ 2 / 4 + pp r / r))) / 2
 · have k:‖y‖^2/r^2 ≤ 1 := by rw [div_le_one (by positivity)];/-> ⊢ ‖y‖ ^ 2 ≤ r ^ 2 -/ gcongr
   have k:=mul_le_mul_of_nonneg_right k (show 0 ≤ Q1 r*pp r^2/4+pp r/r by positivity)
   --> k : ‖y‖ ^ 2 / r ^ 2 * (Q1 r * pp r ^ 2 / 4 + pp r / r) ≤ 1 * (Q1 r * pp r ^ 2 / 4 + pp r / r)
   have:4*(1/r)=pp r/r+Q0 r*pp r := by field_simp;/-> ⊢ 4 = pp r * (1 + r * Q0 r) -/ linarith [pq F p.le]
   rw [ns] at k;rw [Fin.sum_univ_three,el];/-> k : (y.ofLp 0 ^ 2 + y.ofLp 1 ^ 2 + y.ofLp 2 ^ 2) / r ^ 2 * (Q1 r * pp r ^ 2 / 4 + pp r / r) ≤ …  ⊢ UU r - Q0 r * pp r - Q1 r * pp r ^ 2 / 8 + 4 * (1 / r) - UU ‖y‖ ≤ (pp r / r - y.ofLp 0 ^ 2 / r ^ 2 * (Q1 r * pp r ^ 2 / 4 + pp r / r) + (pp r / r - y.ofLp 1 ^ 2 / r ^ 2 * (Q1 r * pp r ^ 2 / 4 + pp r / r)) + (pp r / r - y.ofLp 2 ^ 2 / r ^ 2 * (Q1 r * pp r ^ 2 / 4 + pp r / r))) / 2 -/ linarith [(um F (norm_nonneg _) g).1,show (y 0^2+y 1^2+y 2^2)/r^2*(Q1 r*pp r^2/4+pp r/r)=(y 0^2/r^2+y 1^2/r^2+y 2^2/r^2)*(Q1 r*pp r^2/4+pp r/r) by ring]
 --> ⊢ ‖(pp r / r) • y‖ ≤ pp r
 · rw [norm_smul,norm_of_nonneg (by positivity),div_mul_eq_mul_div,div_le_iff₀ p];/-> ⊢ pp r * ‖y‖ ≤ pp r * r -/ gcongr
def gf (e k x) := fl e (Z (-1.4)) k x+fl e (Z 1.4) k x
def gd (e k x) := df e (Z (-1.4)) k x+df e (Z 1.4) k x
def ve (e x) := 4*(1/ro e (Z (-1.4)) x)+4*(1/ro e (Z 1.4) x)
lemma loc {e} (h:0<e) (x):mu+ve e x-us x ≤ ∑k,(gd e k x-gf e k x^2)/2 := by
 obtain ⟨a,b⟩:=fb F h (Z (-1.4)) x
 --> a : el (ro e (Z (-1.4)) x) + 4 * (1 / ro e (Z (-1.4)) x) - UU ‖x - Z (-1.4)‖ ≤ (∑ k, df e (Z (-1.4)) k x) / 2
 --> b : ‖(pp (ro e (Z (-1.4)) x) / ro e (Z (-1.4)) x) • (x - Z (-1.4))‖ ≤ pp (ro e (Z (-1.4)) x)
 obtain ⟨c,d⟩:=fb F h (Z 1.4) x
 --> c : el (ro e (Z 1.4) x) + 4 * (1 / ro e (Z 1.4) x) - UU ‖x - Z 1.4‖ ≤ (∑ k, df e (Z 1.4) k x) / 2
 --> d : ‖(pp (ro e (Z 1.4) x) / ro e (Z 1.4) x) • (x - Z 1.4)‖ ≤ pp (ro e (Z 1.4) x)
 have t:=dist_triangle_left (Z (-1.4)) (Z 1.4) x
 --> t : dist (Z (-1.4)) (Z 1.4) ≤ dist x (Z (-1.4)) + dist x (Z 1.4)
 simp only [dist_eq_norm,zd] at t
 --> t : 2.8 ≤ ‖x - Z (-1.4)‖ + ‖x - Z 1.4‖
 have E:=e2 F (rop h _ x) (rop h _ x) (t.trans (add_le_add (rog h _ x) (rog h _ x)))
 --> E : mu ≤ el (ro e (Z (-1.4)) x) + el (ro e (Z 1.4) x) - (pp (ro e (Z (-1.4)) x) + pp (ro e (Z 1.4) x)) ^ 2 / 2
 have N:=pow_le_pow_left₀ (norm_nonneg _) (norm_add_le_of_le b d) 2
 --> N : ‖(pp (ro e (Z (-1.4)) x) / ro e (Z (-1.4)) x) • (x - Z (-1.4)) + (pp (ro e (Z 1.4) x) / ro e (Z 1.4) x) • (x - Z 1.4)‖ ^ 2 ≤ (pp (ro e (Z (-1.4)) x) + pp (ro e (Z 1.4) x)) ^ 2
 simp only [ns,PiLp.add_apply,PiLp.smul_apply,smul_eq_mul] at N
 --> N : (pp (ro e (Z (-1.4)) x) / ro e (Z (-1.4)) x * (x - Z (-1.4)).ofLp 0 + pp (ro e (Z 1.4) x) / ro e (Z 1.4) x * (x - Z 1.4).ofLp 0) ^ 2 + (pp (ro e (Z (-1.4)) x) / ro e (Z (-1.4)) x * (x - Z (-1.4)).ofLp 1 + pp (ro e (Z 1.4) x) / ro e (Z 1.4) x * (x - Z 1.4).ofLp 1) ^ 2 + (pp (ro e (Z (-1.4)) x) / ro e (Z (-1.4)) x * (x - Z (-1.4)).ofLp 2 + pp (ro e (Z 1.4) x) / ro e (Z 1.4) x * (x - Z 1.4).ofLp 2) ^ 2 ≤ …
 simp only [Fin.sum_univ_three,gd,gf,fl,ve,us] at a c ⊢;/-> a : … ≤ (df e (Z (-1.4)) 0 x + df e (Z (-1.4)) 1 x + df e (Z (-1.4)) 2 x) / 2;  c : … ≤ (df e (Z 1.4) 0 x + df e (Z 1.4) 1 x + df e (Z 1.4) 2 x) / 2  ⊢ (long) -/ linarith
lemma hart (x:Cf) (h:∀i j,j < i→x i≠x j):∑i,us (x i)-3*WW 0-CC ≤ rep x := by
 have A:0 ≤ (∑i,∑j,WW ‖x i-x j‖)-2*∑i,us (x i)+2*CC := by
  simp only [Fin.sum_univ_six,us,UU,WW,CC,←sum_add_distrib,mul_sum,←sum_sub_distrib]
  refine sum_nonneg fun k m=>?_
  --> k : ℕ;  m : k ∈ range 6  ⊢ (long)
  obtain ⟨w,a,b,-⟩:=F.2.2.2.2.1 k (mem_range.1 m)
  --> w : 0 < kw k;  a : 0 < ka k;  b : 0 < kb k  ⊢ (long)
  have B:=go (add_pos b b)
  --> B : ∀ (A B : Space), HI (fun x => ga (kb k) A x * ga (kb k) B x) (ov (kb k) (kb k) (‖A - B‖ ^ 2))
  --> ⊢ (long)
  have C:=go (add_pos a b)
  --> C : ∀ (A B : Space), HI (fun x => ga (ka k) A x * ga (kb k) B x) (ov (ka k) (kb k) (‖A - B‖ ^ 2))
  --> ⊢ (long)
  have I:=(((HI.sum (s:=univ) fun i _=>HI.sum (s:=univ) fun j _=>go (add_pos a a) (x i) (x j)).sub ((HI.sum (s:=univ) fun i _=>(C (x i) (Z (-1.4))).add (C (x i) (Z 1.4))).m (2*km k))).add ((((B (Z (-1.4)) (Z (-1.4))).add (B (Z 1.4) (Z 1.4))).add ((B (Z (-1.4)) (Z 1.4)).m 2)).m (km k^2))).c (g:=fun y=>(∑i,ga (ka k) (x i) y-km k*(ga (kb k) (Z (-1.4)) y+ga (kb k) (Z 1.4) y))^2) (fun y=>by simp only [Fin.sum_univ_six];ring) rfl
  --> I : HI (fun y => (∑ i, ga (ka k) (x i) y - km k * (ga (kb k) (Z (-1.4)) y + ga (kb k) (Z 1.4) y)) ^ 2) (∑ i, ∑ i_1, ov (ka k) (ka k) (‖x i - x i_1‖ ^ 2) - 2 * km k * ∑ i, (ov (ka k) (kb k) (‖x i - Z (-1.4)‖ ^ 2) + ov (ka k) (kb k) (‖x i - Z 1.4‖ ^ 2)) + km k ^ 2 * (ov (kb k) (kb k) (‖Z (-1.4) - Z (-1.4)‖ ^ 2) + ov (kb k) (kb k) (‖Z 1.4 - Z 1.4‖ ^ 2) + 2 * ov (kb k) (kb k) (‖Z (-1.4) - Z 1.4‖ ^ 2)))
  --> ⊢ (long)
  have J:=mul_nonneg w.le ((integral_nonneg fun _=>sq_nonneg _).trans_eq I.2)
  --> J : 0 ≤ kw k * (∑ i, ∑ i_1, ov (ka k) (ka k) (‖x i - x i_1‖ ^ 2) - 2 * km k * ∑ i, (ov (ka k) (kb k) (‖x i - Z (-1.4)‖ ^ 2) + ov (ka k) (kb k) (‖x i - Z 1.4‖ ^ 2)) + km k ^ 2 * (ov (kb k) (kb k) (‖Z (-1.4) - Z (-1.4)‖ ^ 2) + ov (kb k) (kb k) (‖Z 1.4 - Z 1.4‖ ^ 2) + 2 * ov (kb k) (kb k) (‖Z (-1.4) - Z 1.4‖ ^ 2)))
  --> ⊢ (long)
  simp only [Fin.sum_univ_six,zd,sub_self,norm_zero,zero_pow two_ne_zero] at J ⊢;linarith
 have B:(∑i,∑j,if j < i then WW ‖x i-x j‖/2+WW ‖x j-x i‖/2 else 0) ≤ rep x := by
  refine sum_le_sum fun i _=>sum_le_sum fun j _=>?_
  --> i : Fin 6;  x✝¹ : i ∈ univ;  j : Fin 6;  x✝ : j ∈ univ
  --> ⊢ (if j < i then WW ‖x i - x j‖ / 2 + WW ‖x j - x i‖ / 2 else 0) ≤ if j < i then 1 / ‖x i - x j‖ else 0
  split_ifs with l
  --> l : j < i  ⊢ WW ‖x i - x j‖ / 2 + WW ‖x j - x i‖ / 2 ≤ 1 / ‖x i - x j‖
  · rw [norm_sub_rev (x j),add_halves];/-> ⊢ WW ‖x i - x j‖ ≤ 1 / ‖x i - x j‖ -/ exact wl F (norm_pos_iff.2 (sub_ne_zero.2 (h i j l)))
  --> l : ¬j < i  ⊢ 0 ≤ 0
  · rfl
 simp only [Fin.sum_univ_six] at A B ⊢
 --> ⊢ us (x 0) + us (x 1) + us (x 2) + us (x 3) + us (x 4) + us (x 5) - 3 * WW 0 - CC ≤ rep x
 simp at A B;linarith
lemma lower {f} (h:states.IsState f):lb ≤  states.energy f := by
 obtain ⟨c,s,-,n⟩:=h
 --> c : ContDiff ℝ (↑⊤) f;  s : HasCompactSupport f;  n : ∫ (x : Fin 6 → Space), f x ^ 2 = 1
 have c:ContDiff ℝ 1 f:=c.of_le (by simp)
 have C:Continuous fun x=>f x*f x:=(c.mul c).continuous
 have S:HasCompactSupport fun x=>f x*f x:=s.mul_right
 have N:HI (fun x=>f x*f x) 1:=⟨C.integrable_of_hasCompactSupport S,by simpa only [sq] using n⟩
 let T (x):=1/2*(∑i,∑k,dd f i k x*dd f i k x)+f x*f x*rep x
 have IT:Integrable T:=((integrable_finset_sum _ fun i _=>integrable_finset_sum _ fun k _=>((ddc c i k).mul (ddc c i k)).integrable_of_hasCompactSupport (dds s i k).mul_right).const_mul _).add (dome C S)
 have IV:Integrable fun x=>f x*f x*∑i,nv (x i) := by
  simp only [mul_sum,nv,mul_add,mul_left_comm _ (4:ℝ)]
  --> ⊢ Integrable (fun x => ∑ x_1, (4 * (f x * f x * (1 / ‖x x_1 - Z (-1.4)‖)) + 4 * (f x * f x * (1 / ‖x x_1 - Z 1.4‖)))) volume
  exact integrable_finset_sum _ fun i _=>((domn C S i _).const_mul 4).add ((domn C S i _).const_mul 4)
 have IE {e} (h:0<e):Integrable fun x=>f x*f x*∑i,ve e (x i) := by
  refine (C.mul ?_).integrable_of_hasCompactSupport S.mul_right
  --> ⊢ Continuous fun x => ∑ i, ve e (x i)
  unfold ve ro;/-> ⊢ Continuous fun x => ∑ i, (4 * (1 / √(‖x i - Z (-1.4)‖ ^ 2 + e)) + 4 * (1 / √(‖x i - Z 1.4‖ ^ 2 + e))) -/ fun_prop (disch:=intros;positivity)
 have ae:∀ᵐx:Cf,∀i j,j < i→x i≠x j := by
  simp only [eventually_all];intro i j l
  --> i j : Fin 6;  l : j < i  ⊢ ∀ᵐ (x : Cf), x i ≠ x j
  have:=Measure.addHaar_submodule (volume:Measure Cf) (LinearMap.ker ((LinearMap.proj i:Cf→ₗ[ℝ]Space)-LinearMap.proj j)) (fun h=>by have:=Submodule.eq_top_iff'.1 h (ev i 0);/-> h : (LinearMap.proj i - LinearMap.proj j).ker = ⊤;  this : ev i 0 ∈ (LinearMap.proj i - LinearMap.proj j).ker  ⊢ False -/ simp [ev,l.ne] at this)
  --> this : volume ↑(LinearMap.proj i - LinearMap.proj j).ker = 0
  filter_upwards [measure_eq_zero_iff_ae_notMem.1 this] with x h
  --> x : Cf;  h : x ∉ ↑(LinearMap.proj i - LinearMap.proj j).ker
  simpa [sub_eq_zero] using h
 have K {e} (h:0<e):lb-40/7+(∫x,f x*f x*∑i,ve e (x i)) ≤ ∫x,T x := by
  have B (i k):HI (fun x=>gd e k (x i)*(f x*f x)+2*gf e k (x i)*f x*dd f i k x) 0 := by
   let g (x:Cf):=gf e k (x i)*(f x*f x)
   have G:ContDiff ℝ 1 g:=(((fls F h _ k).add (fls F h _ k)).comp (contDiff_apply ℝ Space i)).mul (c.mul c)
   have H:HasCompactSupport g:=S.mul_left
   have I:Integrable (dd g i k):=(ddc G i k).integrable_of_hasCompactSupport (dds H i k)
   have J:=integral_mul_fderiv_eq_neg_fderiv_mul_of_integrable (μ:=volume) (f:=fun _=>(1:ℝ)) (g:=g) (v:=ev i k) (by simp) (I.const_mul 1) ((G.continuous.integrable_of_hasCompactSupport H).const_mul 1) (by simp) (fun x _=>G.differentiable (by simp) x)
   --> J : ∫ (x : Cf), 1 * (fderiv ℝ g x) (ev i k) = -∫ (x : Cf), (fderiv ℝ (fun x => 1) x) (ev i k) * g x
   refine HI.c ⟨I,by simpa [dd] using J⟩ (fun x=>?_) (rfl (a:=(0:ℝ)))
   --> x : Fin 6 → Space  ⊢ gd e k (x i) * (f x * f x) + 2 * gf e k (x i) * f x * dd f i k x = dd g i k x
   refine HasDerivAt.unique ?_ (ddl G i k x)
   --> ⊢ HasDerivAt (fun t => g (x + t • ev i k)) (gd e k (x i) * (f x * f x) + 2 * gf e k (x i) * f x * dd f i k x) 0
   have D:HasDerivAt (fun t:ℝ=>gf e k ((x+t•ev i k) i)) (gd e k (x i)) 0 := by
    simp only [ev,Pi.add_apply,Pi.smul_apply,Pi.single_eq_same];/-> ⊢ HasDerivAt (fun t => gf e k (x i + t • EuclideanSpace.single k 1)) (gd e k (x i)) 0 -/ exact (fld F h _ k _).add (fld F h _ k _)
   exact (D.mul ((ddl c i k x).mul (ddl c i k x))).congr_deriv (by simp;/-> ⊢ gf e k (x i) * (dd f i k x * f x + f x * dd f i k x) = 2 * gf e k (x i) * f x * dd f i k x -/ ring)
  have L:=(N.m (lb-40/7)).add ⟨IE h,rfl⟩
  --> L : HI (fun x => (lb - 40 / 7) * (f x * f x) + f x * f x * ∑ i, ve e (x i)) ((lb - 40 / 7) * 1 + ∫ (x : Fin 6 → Space), f x * f x * ∑ i, ve e (x i))
  have R:=HI.add ⟨IT,rfl⟩ ((HI.sum (s:=univ) fun i _=>HI.sum (s:=univ) fun k _=>B i k).m (1/2))
  --> R : HI (fun x => T x + 1 / 2 * ∑ i, ∑ i_1, (gd e i_1 (x i) * (f x * f x) + 2 * gf e i_1 (x i) * f x * dd f i i_1 x)) ((∫ (x : Cf), T x) + 1 / 2 * ∑ i, ∑ i, 0)
  have:=integral_mono_ae L.1 R.1 (by
   --> ⊢ (fun x => (lb - 40 / 7) * (f x * f x) + f x * f x * ∑ i, ve e (x i)) ≤ᵐ[volume] fun x => T x + 1 / 2 * ∑ i, ∑ i_1, (gd e i_1 (x i) * (f x * f x) + 2 * gf e i_1 (x i) * f x * dd f i i_1 x)
   filter_upwards [ae] with x hx
   --> x : Fin 6 → Space;  hx : ∀ (i j : Fin 6), j < i → x i ≠ x j
   --> ⊢ (lb - 40 / 7) * (f x * f x) + f x * f x * ∑ i, ve e (x i) ≤ T x + 1 / 2 * ∑ i, ∑ i_1, (gd e i_1 (x i) * (f x * f x) + 2 * gf e i_1 (x i) * f x * dd f i i_1 x)
   have a:=sum_le_sum (s:=univ) fun i _=>loc F h (x i)
   --> a : ∑ i, (mu + ve e (x i) - us (x i)) ≤ ∑ i, ∑ k, (gd e k (x i) - gf e k (x i) ^ 2) / 2
   have b:lb-40/7+∑i,ve e (x i)-rep x ≤ ∑i,∑k,(gd e k (x i)-gf e k (x i)^2)/2 := by
    refine le_trans ?_ a
    --> ⊢ lb - 40 / 7 + ∑ i, ve e (x i) - rep x ≤ ∑ i, (mu + ve e (x i) - us (x i))
    have:=hart F x hx
    --> this : ∑ i, us (x i) - 3 * WW 0 - CC ≤ rep x
    simp only [Fin.sum_univ_six] at this ⊢;/-> this : us (x 0) + us (x 1) + us (x 2) + us (x 3) + us (x 4) + us (x 5) - 3 * WW 0 - CC ≤ rep x  ⊢ lb - 40 / 7 + (ve e (x 0) + ve e (x 1) + ve e (x 2) + ve e (x 3) + ve e (x 4) + ve e (x 5)) - rep x ≤ mu + ve e (x 0) - us (x 0) + (mu + ve e (x 1) - us (x 1)) + (mu + ve e (x 2) - us (x 2)) + (mu + ve e (x 3) - us (x 3)) + (mu + ve e (x 4) - us (x 4)) + (mu + ve e (x 5) - us (x 5)) -/ linarith [F.2.2.2.2.2.2.2.2.1]
   have b:=mul_le_mul_of_nonneg_left b (mul_self_nonneg (f x))
   --> b : f x * f x * (lb - 40 / 7 + ∑ i, ve e (x i) - rep x) ≤ f x * f x * …
   have d:0 ≤ ∑i,∑k,(dd f i k x+gf e k (x i)*f x)^2 := by positivity
   simp only [T,Fin.sum_univ_six,Fin.sum_univ_three] at b d ⊢;linarith only [b,d])
  --> this : ∫ (x : Fin 6 → Space), (lb - 40 / 7) * (f x * f x) + f x * f x * ∑ i, ve e (x i) ≤ ∫ (x : Fin 6 → Space), T x + 1 / 2 * ∑ i, ∑ i_1, (gd e i_1 (x i) * (f x * f x) + 2 * gf e i_1 (x i) * f x * dd f i i_1 x)
  rw [L.2,R.2] at this;/-> this : (lb - 40 / 7) * 1 + ∫ (x : Fin 6 → Space), f x * f x * ∑ i, ve e (x i) ≤ (∫ (x : Cf), T x) + 1 / 2 * ∑ i, ∑ i, 0 -/ simpa using this
 have an:∀ᵐx:Cf,∀i,0<‖x i-Z (-1.4)‖∧0<‖x i-Z 1.4‖ := by
  simp only [eventually_all,norm_pos_iff,sub_ne_zero]
  --> ⊢ ∀ (i : Fin 6), ∀ᵐ (x : Cf), x i ≠ Z (-1.4) ∧ x i ≠ Z 1.4
  exact fun i=>(Measure.ae_eval_ne (fun _=>volume) i _).and (Measure.ae_eval_ne (fun _=>volume) i _)
 have P:∀ᶠe:ℝ in 𝓝[>] 0,0<e:=self_mem_nhdsWithin
 have L:Tendsto (fun e=>∫x,f x*f x*∑i,ve e (x i)) (𝓝[>] 0) (𝓝 (∫x,f x*f x*∑i,nv (x i))) := by
  refine tendsto_integral_filter_of_dominated_convergence _ (P.mono fun e h=>(IE h).1) (P.mono fun e h=>an.mono fun x k=>?_) IV (an.mono fun x k=>?_)
  --> e : ℝ;  h : 0 < e;  x : Cf;  k : ∀ (i : Fin 6), 0 < ‖x i - Z (-1.4)‖ ∧ 0 < ‖x i - Z 1.4‖
  --> ⊢ ‖f x * f x * ∑ i, ve e (x i)‖ ≤ f x * f x * ∑ i, nv (x i)
  · rw [←sq,norm_of_nonneg (by unfold ve ro;/-> ⊢ 0 ≤ f x ^ 2 * ∑ i, (4 * (1 / √(‖x i - Z (-1.4)‖ ^ 2 + e)) + 4 * (1 / √(‖x i - Z 1.4‖ ^ 2 + e))) -/ positivity)]
    --> ⊢ f x ^ 2 * ∑ i, ve e (x i) ≤ f x ^ 2 * ∑ i, nv (x i)
    gcongr with i
    --> i : Fin 6;  a✝ : i ∈ univ  ⊢ ve e (x i) ≤ nv (x i)
    obtain ⟨a,b⟩:=k i
    --> a : 0 < ‖x i - Z (-1.4)‖;  b : 0 < ‖x i - Z 1.4‖
    unfold ve nv;/-> ⊢ 4 * (1 / ro e (Z (-1.4)) (x i)) + 4 * (1 / ro e (Z 1.4) (x i)) ≤ 4 * (1 / ‖x i - Z (-1.4)‖) + 4 * (1 / ‖x i - Z 1.4‖) -/ gcongr <;> exact rog h _ _
  --> x : Cf;  k : ∀ (i : Fin 6), 0 < ‖x i - Z (-1.4)‖ ∧ 0 < ‖x i - Z 1.4‖
  --> ⊢ Tendsto (fun n => f x * f x * ∑ i, ve n (x i)) (𝓝[>] 0) (𝓝 (f x * f x * ∑ i, nv (x i)))
  · have R (A y) (h:0<‖y-A‖):Tendsto (fun e=>4*(1/ro e A y)) (𝓝[>] 0) (𝓝 (4*(1/‖y-A‖))):=(tendsto_const_nhds.div ((Continuous.tendsto' (by unfold ro;fun_prop) 0 _ (by simp [ro])).mono_left nhdsWithin_le_nhds) h.ne').const_mul 4
    exact (tendsto_finset_sum _ fun i _=>(R _ _ (k i).1).add (R _ _ (k i).2)).const_mul _
 have Q:=le_of_tendsto (L.const_add _) (P.mono fun e h=>K h)
 --> Q : lb - 40 / 7 + ∫ (x : Fin 6 → Space), f x * f x * ∑ i, nv (x i) ≤ ∫ (x : Cf), T x
 rw [en,(((HI.sub ⟨IT,rfl⟩ ⟨IV,rfl⟩).add (N.m (40/7))).c (g:=hd f f) (fun x=>by simp only [hd,pot,T,rep,sum_sub_distrib];ring) rfl).2];/-> ⊢ lb ≤ ((∫ (x : Cf), T x) - ∫ (x : Cf), f x * f x * ∑ i, nv (x i)) + 40 / 7 * 1 -/ linarith
end
theorem main : Facts → Claim (-41.0845) ∧ ¬Claim (-27.67859) := by
 intro F
 --> F : Facts
 let S:Set ℝ:={E|∃ψ:Fin 2→Cf→ℝ,∀c:Fin 2→ℝ,∑a,c a^2=1→states.IsState (∑a,c a•ψ a)∧states.energy (∑a,c a•ψ a) ≤ E}
 have U:ub∈S:=upper F
 have L:∀E∈S,lb ≤ E := by
  rintro E ⟨p,h⟩
  --> E : ℝ;  p : Fin 2 → Cf → ℝ
  --> h : ∀ (c : Fin 2 → ℝ), ∑ a, c a ^ 2 = 1 → states.IsState (∑ a, c a • p a) ∧ states.energy (∑ a, c a • p a) ≤ E
  have:=h ![1,0] (by simp)
  --> this : states.IsState (∑ a, ![1, 0] a • p a) ∧ states.energy (∑ a, ![1, 0] a • p a) ≤ E
  exact (lower F this.1).trans this.2
 have a:lb ≤ quantity:=le_csInf ⟨_,U⟩ L
 have b:quantity ≤ ub:=csInf_le ⟨_,L⟩ U
 unfold lb at a;unfold ub at b;unfold Claim
 --> a : -41.0845 ≤ quantity;  b : quantity ≤ -27.6786  ⊢ -41.0845 ≤ quantity ∧ ¬-27.67859 ≤ quantity
 exact ⟨a,by linarith⟩
```
